# Exponential moment of the longest common subsequence: bounds proved in Lean

## Problem

Take two independent, uniformly random words of length n over an alphabet of three letters, and let C(n) be the length of their longest common subsequence. The number is the limit of log E[4^C(n)] / n, with the natural logarithm. Such moments govern how unlikely it is that two unrelated sequences align well.

## Result

The exact value is between 1.017695942661 and 1.017696310663. The gap is 3.6e-7 of its size. This result is probabilistic: some of the numerical facts use random numbers, and the proof shows that the chance of a false bound passing is at most 10⁻⁹.

## The claim in Lean 4

```lean
import Mathlib

namespace Problem

noncomputable section

/-- The length of a longest common subsequence. A sublist needn't be contiguous. -/
def longestCommon (x y : List (Fin 3)) : ℕ :=
  (x.sublists.toFinset ∩ y.sublists.toFinset).sup List.length

def moment (n : ℕ) : ℝ :=
  (∑ x : Fin n → Fin 3, ∑ y : Fin n → Fin 3,
    (4 : ℝ) ^ longestCommon (List.ofFn x) (List.ofFn y)) / 9 ^ n

end

end Problem

noncomputable def value : ℝ :=
  Filter.limsup (fun n : ℕ => Real.log (Problem.moment n) / (n : ℝ)) Filter.atTop

def Lower (b : ℝ) : Prop := b ≤ value

def Upper (b : ℝ) : Prop := value ≤ b
```

## Numerical facts for the lower bound

The proof assumes some finite numerical facts, as the proposition `Facts`, with their definitions in the namespace `Numerics`. They were checked in ball arithmetic by a generated program, which isn't shown.

Some assertions are random. `Passes d` says that those hold for a draw `d` of independent uniform numbers, whose law is `Chance.law`. Of them, `Facts` says only that they hold with probability above 10⁻⁹.

## Proof for the lower bound

Comments that start with `-->` or `/->` are Lean's own output: what is new in the first goal and its hypotheses before the next tactic, apart from very long entries. In them, … is a subterm that hasn't changed since that goal or hypothesis was last shown.

```lean
section -- A.Lcs


/-! Basic facts about the longest common subsequence. -/
noncomputable section
namespace A
open List

abbrev W := List (Fin 3)

def L (x y : W) : ℕ := Problem.longestCommon x y

theorem le_L {x y z : W} (h1 : z <+ x) (h2 : z <+ y) : z.length ≤ L x y :=
  Finset.le_sup (f := List.length) (s := x.sublists.toFinset ∩ y.sublists.toFinset) (b := z) (by simp [h1, h2])

theorem exists_L (x y : W) : ∃ z, z <+ x ∧ z <+ y ∧ L x y = z.length := by
  obtain ⟨z, h, e⟩ := Finset.exists_mem_eq_sup (x.sublists.toFinset ∩ y.sublists.toFinset) ⟨[], by simp⟩ List.length
  simp only [Finset.mem_inter, mem_toFinset, mem_sublists] at h
  exact ⟨z, h.1, h.2, e⟩

theorem L_comm (x y : W) : L x y = L y x := by
  simp only [L, Problem.longestCommon, Finset.inter_comm]

theorem L_mono {x y x' y' : W} (h1 : x <+ x') (h2 : y <+ y') : L x y ≤ L x' y' := by
  obtain ⟨z, a, b, e⟩ := exists_L x y
  exact e ▸ le_L (a.trans h1) (b.trans h2)

theorem L_le_length (x y : W) : L x y ≤ y.length := by
  obtain ⟨z, a, b, e⟩ := exists_L x y
  exact e ▸ b.length_le

@[simp] theorem L_nil (x : W) : L x [] = 0 := Nat.le_zero.1 (L_le_length x [])

theorem L_append (x y x' y' : W) : L x y + L x' y' ≤ L (x ++ x') (y ++ y') := by
  obtain ⟨z, a, b, e⟩ := exists_L x y
  obtain ⟨z', a', b', e'⟩ := exists_L x' y'
  simpa [e, e'] using le_L (a.append a') (b.append b')

theorem L_left (a : Fin 3) (x y : W) : L x y ≤ L (a :: x) y := L_mono (by simp) (by simp)
theorem L_right (b : Fin 3) (x y : W) : L x y ≤ L x (b :: y) := L_mono (by simp) (by simp)

theorem L_drop (k : ℕ) (x y : W) : L x y ≤ L (x.drop k) (y.drop k) + k := by
  obtain ⟨z, a, b, e⟩ := exists_L x y
  --> z : List (Fin 3);  a : z <+ x;  b : z <+ y;  e : L x y = z.length
  simpa [e] using le_L (a.drop k) (b.drop k)

theorem L_both (a b : Fin 3) (x y : W) : L (a :: x) (b :: y) ≤ L x y + 1 := L_drop 1 _ _
theorem L_left_le (a : Fin 3) (x y : W) : L (a :: x) y ≤ L x y + 1 := (L_right a _ _).trans (L_both ..)
theorem L_right_le (b : Fin 3) (x y : W) : L x (b :: y) ≤ L x y + 1 := (L_left b _ _).trans (L_both ..)

theorem L_same (a : Fin 3) (x y : W) : L (a :: x) (a :: y) = L x y + 1 := by
  obtain ⟨z, h, k, e⟩ := exists_L x y
  exact (L_both ..).antisymm (e ▸ le_L (h.cons_cons a) (k.cons_cons a))

theorem L_ne {a b : Fin 3} (n : a ≠ b) (x y : W) : L (a :: x) (b :: y) = max (L x (b :: y)) (L (a :: x) y) := by
  refine le_antisymm ?_ (max_le (L_left ..) (L_right ..))
  obtain ⟨z, h, k, e⟩ := exists_L (a :: x) (b :: y)
  rw [e, le_max_iff]
  rcases sublist_cons_iff.1 h with h' | ⟨r, rfl, -⟩
  · exact .inl (le_L h' k)
  · exact .inr (le_L h (k.of_cons_of_ne n))

theorem L_prefix (u v x y : W) : L (u ++ x) (v ++ y) ≤ u.length + v.length + L x y :=
  (L_drop (u.length + v.length) _ _).trans (by
    --> ⊢ L (drop (length u + length v) (u ++ x)) (drop (length u + length v) (v ++ y)) + (length u + length v) ≤ length u + length v + L x y
    rw [add_comm]
    --> ⊢ length u + length v + … ≤ length u + length v + L x y
    gcongr
    --> ⊢ L (drop (length u + length v) (u ++ x)) (drop (length u + length v) (v ++ y)) ≤ L x y
    apply L_mono <;> simp [drop_append, drop_of_length_le, drop_sublist])

theorem L_insert (c : Fin 3) (u x y : W) : L (u ++ c :: x) y ≤ L (u ++ x) y + 1 := by
  obtain ⟨z, h, k, e⟩ := exists_L (u ++ c :: x) y
  --> z : List (Fin 3);  h : z <+ u ++ c :: x;  k : z <+ y;  e : L (u ++ c :: x) y = z.length
  obtain ⟨p, q, rfl, hp, hq⟩ := sublist_append_iff.1 h
  --> p q : List (Fin 3);  h : p ++ q <+ u ++ c :: x;  k : p ++ q <+ y
  --> e : L (u ++ c :: x) y = (p ++ q).length;  hp : p <+ u;  hq : q <+ c :: x
  have := le_L (hp.append hq.tail) (((tail_sublist q).append_left p).trans k)
  --> this : (p ++ q.tail).length ≤ L (u ++ (c :: x).tail) y
  simp at this e
  --> this : p.length + (q.length - 1) ≤ L (u ++ x) y;  e : L (u ++ c :: x) y = p.length + q.length
  omega

end A

end
end

section -- A.Arm


/-! The state of the dynamic programme: the letters and differences on the two arms behind the corner. -/
noncomputable section
namespace A

/-- Site 0 is next to the corner. `v` is true where the table is flat. -/
structure Arm where
  x : ℕ → Fin 3
  v : ℕ → Bool

def count (v : ℕ → Bool) : ℕ → ℕ
  | 0 => 0
  | p + 1 => count v p + (v p).toNat

def cons {α : Type} (a : α) (f : ℕ → α) : ℕ → α
  | 0 => a
  | p + 1 => f p

namespace Arm
variable (X : Arm) (N : ℕ) (c : Fin 3) (x y : W)

def nil : Arm := ⟨fun _ => 2, fun _ => false⟩

def word : ℕ → W
  | 0 => []
  | p + 1 => X.x p :: word p

def pt (p : ℕ) : ℤ := L (X.word p ++ x) y + count X.v p - p

def best : ℕ → ℤ
  | 0 => L x y
  | n + 1 => max (best n) (X.pt x y (n + 1))

def carry (p : ℕ) : Bool := if p < N then X.v p && (X.x p == c || carry (p + 1)) else false

def upd : Arm := ⟨X.x, fun p => X.v p && !(X.x p == c) || X.carry N c (p + 1)⟩

def push (k : Bool) : Arm := ⟨cons c X.x, cons (!k) X.v⟩

@[simp] theorem carry_end : X.carry N c N = false := by rw [carry]; /-> ⊢ (if N < N then X.v N && (X.x N == c || X.carry N c (N + 1)) else false) = false -/ simp

@[simp] theorem length_word (p : ℕ) : (X.word p).length = p := by induction p <;> simp [word, *]

theorem best_mono : Monotone (X.best x y) := monotone_nat_of_le_succ fun _ => le_max_left ..

theorem le_best : L x y ≤ X.best x y N := X.best_mono x y N.zero_le

theorem pt_le : X.pt x y N ≤ X.best x y N := by cases N <;> simp [best, pt, word, count]

theorem pt_succ_le : X.pt x y (N + 1) ≤ X.pt x y N + (X.v N).toNat := by
  have := L_left_le (X.x N) (X.word N ++ x) y
  --> this : L (X.x N :: (X.word N ++ x)) y ≤ L (X.word N ++ x) y + 1
  simp only [pt, word, count, List.cons_append]
  --> ⊢ ↑(L (X.x N :: (X.word N ++ x)) y) + ↑(count X.v N + (X.v N).toNat) - ↑(N + 1) ≤ ↑(L (X.word N ++ x) y) + ↑(count X.v N) - ↑N + ↑(X.v N).toNat
  omega

theorem best_succ_le : X.best x y (N + 1) ≤ X.best x y N + (X.v N).toNat := by
  have := X.pt_succ_le N x y
  --> this : X.pt x y (N + 1) ≤ X.pt x y N + ↑(X.v N).toNat
  have := X.pt_le N x y
  --> this : X.pt x y N ≤ X.best x y N
  rw [best]
  --> ⊢ max (X.best x y N) (X.pt x y (N + 1)) ≤ X.best x y N + ↑(X.v N).toNat
  omega

theorem best_succ (h : X.v N = false) : X.best x y (N + 1) = X.best x y N :=
  le_antisymm (by simpa [h] using X.best_succ_le N x y) (le_max_left ..)

theorem best_le : X.best x y N ≤ N + L x y := by
  induction N with
  --> ⊢ X.best x y 0 ≤ ↑0 + ↑(L x y)
  | zero => simp [best]
  | succ n ih =>
    --> n : ℕ;  ih : X.best x y n ≤ ↑n + ↑(L x y)  ⊢ X.best x y (n + 1) ≤ ↑(n + 1) + ↑(L x y)
    have := X.best_succ_le n x y
    --> this : X.best x y (n + 1) ≤ X.best x y n + ↑(X.v n).toNat
    have := (X.v n).toNat_le
    --> this : (X.v n).toNat ≤ 1
    omega

@[simp] theorem best_nil : nil.best x y N = L x y := by
  induction N with
  --> ⊢ nil.best x y 0 = ↑(L x y)
  | zero => rfl
  --> n : ℕ;  ih : nil.best x y n = ↑(L x y)  ⊢ nil.best x y (n + 1) = ↑(L x y)
  | succ n ih => rwa [best_succ _ _ _ _ rfl]

theorem best_lip : X.best x (c :: y) N ≤ X.best x y N + 1 ∧ X.best (c :: x) y N ≤ X.best x y N + 1 := by
  induction N with
  | zero =>
    --> ⊢ X.best x (c :: y) 0 ≤ X.best x y 0 + 1 ∧ X.best (c :: x) y 0 ≤ X.best x y 0 + 1
    have := L_left_le c x y
    --> this : L (c :: x) y ≤ L x y + 1
    have := L_right_le c x y
    --> this : L x (c :: y) ≤ L x y + 1
    simp only [best]
    --> ⊢ ↑(L x (c :: y)) ≤ ↑(L x y) + 1 ∧ ↑(L (c :: x) y) ≤ ↑(L x y) + 1
    omega
  | succ n ih =>
    --> n : ℕ;  ih : X.best x (c :: y) n ≤ X.best x y n + 1 ∧ X.best (c :: x) y n ≤ X.best x y n + 1
    --> ⊢ X.best x (c :: y) (n + 1) ≤ X.best x y (n + 1) + 1 ∧ X.best (c :: x) y (n + 1) ≤ X.best x y (n + 1) + 1
    have := L_insert c (X.word (n + 1)) x y
    --> this : L (X.word (n + 1) ++ c :: x) y ≤ L (X.word (n + 1) ++ x) y + 1
    have := L_right_le c (X.word (n + 1) ++ x) y
    --> this : L (X.word (n + 1) ++ x) (c :: y) ≤ L (X.word (n + 1) ++ x) y + 1
    simp only [best, pt]
    --> ⊢ max (X.best x (c :: y) n) (↑(L (X.word (n + 1) ++ x) (c :: y)) + ↑(count X.v (n + 1)) - ↑(n + 1)) ≤ max (X.best x y n) (↑(L (X.word (n + 1) ++ x) y) + ↑(count X.v (n + 1)) - ↑(n + 1)) + 1 ∧ max (X.best (c :: x) y n) (↑(L (X.word (n + 1) ++ c :: x) y) + ↑(count X.v (n + 1)) - ↑(n + 1)) ≤ max (X.best x y n) (↑(L (X.word (n + 1) ++ x) y) + ↑(count X.v (n + 1)) - ↑(n + 1)) + 1
    omega

theorem best_push (k : Bool) : k.toNat + (X.push c k).best x y (N + 1) = max (k.toNat + L x y : ℤ) (X.best (c :: x) y N) := by
  have e (p) : (X.push c k).word (p + 1) ++ x = X.word p ++ c :: x ∧ k.toNat + count (X.push c k).v (p + 1) = count X.v p + 1 := by
    induction p with
    --> ⊢ (X.push c k).word (0 + 1) ++ x = X.word 0 ++ c :: x ∧ k.toNat + count (X.push c k).v (0 + 1) = count X.v 0 + 1
    | zero => cases k <;> exact ⟨rfl, rfl⟩
    | succ p ih =>
      --> ih : (X.push c k).word (p + 1) ++ x = X.word p ++ c :: x ∧ k.toNat + count (X.push c k).v (p + 1) = count X.v p + 1
      --> ⊢ (X.push c k).word (p + 1 + 1) ++ x = X.word (p + 1) ++ c :: x ∧ k.toNat + count (X.push c k).v (p + 1 + 1) = count X.v (p + 1) + 1
      rw [word, count, List.cons_append, ih.1, ← add_assoc, ih.2]
      --> ⊢ (X.push c k).x (p + 1) :: (X.word p ++ c :: x) = X.word (p + 1) ++ c :: x ∧ count X.v p + 1 + ((X.push c k).v (p + 1)).toNat = count X.v (p + 1) + 1
      exact ⟨rfl, add_right_comm ..⟩
  have f (p) : k.toNat + (X.push c k).pt x y (p + 1) = X.pt (c :: x) y p := by
    have := (e p).2
    --> this : k.toNat + count (X.push c k).v (p + 1) = count X.v p + 1
    simp only [pt, (e p).1]
    --> ⊢ ↑k.toNat + (↑(L (X.word p ++ c :: x) y) + ↑(count (X.push c k).v (p + 1)) - ↑(p + 1)) = ↑(L (X.word p ++ c :: x) y) + ↑(count X.v p) - ↑p
    omega
  induction N with
  --> ⊢ ↑k.toNat + (X.push c k).best x y (0 + 1) = max (↑k.toNat + ↑(L x y)) (X.best (c :: x) y 0)
  | zero => rw [best.eq_2, add_max, f]; /-> ⊢ max (↑k.toNat + (X.push c k).best x y 0) (X.pt (c :: x) y 0) = max (↑k.toNat + ↑(L x y)) (X.best (c :: x) y 0) -/ simp [best, pt, word, count]
  --> n : ℕ
  --> ih : ↑k.toNat + (X.push c k).best x y (n + 1) = max (↑k.toNat + ↑(L x y)) (X.best (c :: x) y n)
  --> ⊢ ↑k.toNat + (X.push c k).best x y (n + 1 + 1) = max (↑k.toNat + ↑(L x y)) (X.best (c :: x) y (n + 1))
  | succ n ih => rw [best, add_max, f, ih, best, max_assoc]

theorem word_upd (p : ℕ) : (X.upd N c).word p = X.word p := by
  induction p with
  --> ⊢ (X.upd N c).word 0 = X.word 0
  | zero => rfl
  --> ih : (X.upd N c).word p = X.word p  ⊢ (X.upd N c).word (p + 1) = X.word (p + 1)
  | succ p ih => rw [word, ih]; /-> ⊢ (X.upd N c).x p :: X.word p = X.word (p + 1) -/ rfl

theorem upd_aux (n : ℕ) (h : n ≤ N) :
    (X.carry N c 0).toNat + count (X.upd N c).v n = count X.v n + (X.carry N c n).toNat ∧
    max (X.best x (c :: y) n) (X.pt x y n + (X.carry N c n).toNat) =
      max (L x (c :: y) : ℤ) ((X.carry N c 0).toNat + (X.upd N c).best x y n) := by
  induction n with
  --> h : 0 ≤ N
  --> ⊢ (X.carry N c 0).toNat + count (X.upd N c).v 0 = count X.v 0 + (X.carry N c 0).toNat ∧ max (X.best x (c :: y) 0) (X.pt x y 0 + ↑(X.carry N c 0).toNat) = max (↑(L x (c :: y))) (↑(X.carry N c 0).toNat + (X.upd N c).best x y 0)
  | zero => simp only [best, pt, count, word, List.nil_append]; /-> ⊢ (X.carry N c 0).toNat + 0 = 0 + (X.carry N c 0).toNat ∧ max (↑(L x (c :: y))) (↑(L x y) + ↑0 - ↑0 + ↑(X.carry N c 0).toNat) = max (↑(L x (c :: y))) (↑(X.carry N c 0).toNat + ↑(L x y)) -/ omega
  | succ n ih =>
    --> ih : n ≤ N → (X.carry N c 0).toNat + count (X.upd N c).v n = count X.v n + (X.carry N c n).toNat ∧ max (X.best x (c :: y) n) (X.pt x y n + ↑(X.carry N c n).toNat) = max (↑(L x (c :: y))) (↑(X.carry N c 0).toNat + (X.upd N c).best x y n)
    --> h : n + 1 ≤ N
    --> ⊢ (X.carry N c 0).toNat + count (X.upd N c).v (n + 1) = count X.v (n + 1) + (X.carry N c (n + 1)).toNat ∧ max (X.best x (c :: y) (n + 1)) (X.pt x y (n + 1) + ↑(X.carry N c (n + 1)).toNat) = max (↑(L x (c :: y))) (↑(X.carry N c 0).toNat + (X.upd N c).best x y (n + 1))
    specialize ih (by omega)
    --> ih : (X.carry N c 0).toNat + count (X.upd N c).v n = count X.v n + (X.carry N c n).toNat ∧ max (X.best x (c :: y) n) (X.pt x y n + ↑(X.carry N c n).toNat) = max (↑(L x (c :: y))) (↑(X.carry N c 0).toNat + (X.upd N c).best x y n)
    have h1 := X.pt_le n x (c :: y)
    --> h1 : X.pt x (c :: y) n ≤ X.best x (c :: y) n
    have h2 := L_right c (X.x n :: (X.word n ++ x)) y
    --> h2 : L (X.x n :: (X.word n ++ x)) y ≤ L (X.x n :: (X.word n ++ x)) (c :: y)
    have h3 := L_right c (X.word n ++ x) y
    --> h3 : L (X.word n ++ x) y ≤ L (X.word n ++ x) (c :: y)
    have h4 := L_left (X.x n) (X.word n ++ x) y
    --> h4 : L (X.word n ++ x) y ≤ L (X.x n :: (X.word n ++ x)) y
    have e : (X.upd N c).v n = (X.v n && !(X.x n == c) || X.carry N c (n + 1)) := rfl
    generalize (X.carry N c 0).toNat = k at *
    --> k : ℕ
    --> ih : k + count (X.upd N c).v n = count X.v n + (X.carry N c n).toNat ∧ … = max (↑(L x (c :: y))) (↑k + (X.upd N c).best x y n)
    --> ⊢ k + count (X.upd N c).v (n + 1) = … ∧ … = max (↑(L x (c :: y))) (↑k + (X.upd N c).best x y (n + 1))
    rw [carry, if_pos (show n < N from h)] at ih
    --> ih : k + count (X.upd N c).v n = count X.v n + (X.v n && (X.x n == c || X.carry N c (n + 1))).toNat ∧ max (X.best x (c :: y) n) (X.pt x y n + ↑(X.v n && (X.x n == c || X.carry N c (n + 1))).toNat) = …
    simp only [best, pt, word_upd] at ih h1 ⊢
    --> h1 : ↑(L (X.word n ++ x) (c :: y)) + ↑(count X.v n) - ↑n ≤ X.best x (c :: y) n
    --> ih : … ∧ max (X.best x (c :: y) n) (↑(L (X.word n ++ x) y) + ↑(count X.v n) - ↑n + …) = …
    --> ⊢ … ∧ max (max (X.best x (c :: y) n) (↑(L (X.word (n + 1) ++ x) (c :: y)) + ↑(count X.v (n + 1)) - ↑(n + 1))) (↑(L (X.word (n + 1) ++ x) y) + ↑(count X.v (n + 1)) - ↑(n + 1) + ↑(X.carry N c (n + 1)).toNat) = max (↑(L x (c :: y))) (↑k + max ((X.upd N c).best x y n) (↑(L (X.word (n + 1) ++ x) y) + ↑(count (X.upd N c).v (n + 1)) - ↑(n + 1)))
    simp only [count, word, List.cons_append, e]
    clear e
    by_cases m : X.x n = c
    --> m : X.x n = c  ⊢ (long)
    · simp only [m, L_same, beq_self_eq_true] at *
      --> h2 : L (c :: (X.word n ++ x)) y ≤ L (X.word n ++ x) y + 1
      --> h4 : L (X.word n ++ x) y ≤ L (c :: (X.word n ++ x)) y
      --> ih : k + count (X.upd N c).v n = count X.v n + (X.v n && (true || X.carry N c (n + 1))).toNat ∧ max (X.best x (c :: y) n) (… + ↑(X.v n && (true || X.carry N c (n + 1))).toNat) = …
      --> m : True  ⊢ (long)
      revert ih
      cases X.v n <;> cases X.carry N c (n + 1) <;> simp only [Bool.and, Bool.or, Bool.not, Bool.toNat, cond] <;> omega
    --> m : ¬X.x n = c  ⊢ (long)
    · simp only [beq_false_of_ne m, L_ne m] at *
      --> h2 : L (X.x n :: (X.word n ++ x)) y ≤ max (L (X.word n ++ x) (c :: y)) (L (X.x n :: (X.word n ++ x)) y)
      --> ih : k + count (X.upd N c).v n = count X.v n + (X.v n && (false || X.carry N c (n + 1))).toNat ∧ max (X.best x (c :: y) n) (… + ↑(X.v n && (false || X.carry N c (n + 1))).toNat) = …
      --> ⊢ (long)
      revert ih
      cases X.v n <;> cases X.carry N c (n + 1) <;> simp only [Bool.and, Bool.or, Bool.not, Bool.toNat, cond] <;> omega

theorem best_upd : X.best x (c :: y) N = max (L x (c :: y) : ℤ) ((X.carry N c 0).toNat + (X.upd N c).best x y N) := by
  have h1 := X.pt_le N x (c :: y)
  --> h1 : X.pt x (c :: y) N ≤ X.best x (c :: y) N
  have h3 := L_right c (X.word N ++ x) y
  --> h3 : L (X.word N ++ x) y ≤ L (X.word N ++ x) (c :: y)
  simp only [← (X.upd_aux N c x y N le_rfl).2, carry_end, Bool.toNat_false, pt] at *
  --> h1 : ↑(L (X.word N ++ x) (c :: y)) + ↑(count X.v N) - ↑N ≤ X.best x (c :: y) N
  --> ⊢ X.best x (c :: y) N = max (X.best x (c :: y) N) (↑(L (X.word N ++ x) y) + ↑(count X.v N) - ↑N + ↑0)
  omega

end Arm

/-- The weight that the continuation `x`, `y` adds, if paths may leave the arms at the first `m` and `n` sites. -/
def gain (m n : ℕ) (X Y : Arm) (x y : W) : ℝ := 4 ^ max (X.best x y m) (Y.best y x n)

variable (m n : ℕ) (X Y : Arm) (c : Fin 3) (x y : W)

theorem gain_pos : 0 < gain m n X Y x y := by unfold gain; /-> ⊢ 0 < 4 ^ max (X.best x y m) (Y.best y x n) -/ positivity

theorem gain_swap : gain m n X Y x y = gain n m Y X y x := by rw [gain, gain, max_comm]

theorem gain_nil : gain m n .nil .nil = fun x y => 4 ^ L x y := by
  ext x y
  --> x y : W  ⊢ gain m n Arm.nil Arm.nil x y = 4 ^ L x y
  simp [gain, L_comm y x]

theorem gain_zero : gain 0 0 X Y = fun x y => 4 ^ L x y := by
  ext x y
  --> x y : W  ⊢ gain 0 0 X Y x y = 4 ^ L x y
  simp [gain, Arm.best, L_comm y x]

theorem gain_mono {m n m' n' : ℕ} (h : m ≤ m') (k : n ≤ n') : gain m n X Y x y ≤ gain m' n' X Y x y :=
  zpow_le_zpow_right₀ (by norm_num) (max_le_max (X.best_mono _ _ h) (Y.best_mono _ _ k))

theorem le_gain : 4 ^ L x y ≤ gain m n X Y x y := by
  simpa [gain_zero] using gain_mono X Y x y m.zero_le n.zero_le

theorem gain_le : gain m n X Y x y ≤ 4 ^ (m + n) * 4 ^ L x y := by
  rw [← pow_add, ← zpow_natCast]
  --> ⊢ gain m n X Y x y ≤ 4 ^ ↑(m + n + L x y)
  apply zpow_le_zpow_right₀ (by norm_num)
  --> ⊢ max (X.best x y m) (Y.best y x n) ≤ ↑(m + n + L x y)
  have := X.best_le m x y
  --> this : X.best x y m ≤ ↑m + ↑(L x y)
  have := Y.best_le n y x
  --> this : Y.best y x n ≤ ↑n + ↑(L y x)
  have := L_comm x y
  --> this : L x y = L y x
  omega

theorem gain_lip : gain m n X Y x (c :: y) ≤ 4 * gain m n X Y x y := by
  rw [gain, gain, ← zpow_one_add₀ (by norm_num)]
  --> ⊢ 4 ^ max (X.best x (c :: y) m) (Y.best (c :: y) x n) ≤ 4 ^ (1 + max (X.best x y m) (Y.best y x n))
  apply zpow_le_zpow_right₀ (by norm_num)
  --> ⊢ max (X.best x (c :: y) m) (Y.best (c :: y) x n) ≤ 1 + max (X.best x y m) (Y.best y x n)
  have := X.best_lip m c x y
  --> this : X.best x (c :: y) m ≤ X.best x y m + 1 ∧ X.best (c :: x) y m ≤ X.best x y m + 1
  have := Y.best_lip n c y x
  --> this : Y.best y (c :: x) n ≤ Y.best y x n + 1 ∧ Y.best (c :: y) x n ≤ Y.best y x n + 1
  omega

theorem gain_cons : gain m n X Y x (c :: y) =
    4 ^ (X.carry m c 0).toNat * gain m (n + 1) (X.upd m c) (Y.push c (X.carry m c 0)) x y := by
  rw [gain, gain, ← zpow_natCast, ← zpow_add₀ (by norm_num), add_max, Arm.best_push, Arm.best_upd, L_comm y, L_comm x]
  --> ⊢ 4 ^ max (max (↑(L (c :: y) x)) (↑(X.carry m c 0).toNat + (X.upd m c).best x y m)) (Y.best (c :: y) x n) = 4 ^ max (↑(X.carry m c 0).toNat + (X.upd m c).best x y m) (max (↑(X.carry m c 0).toNat + ↑(L x y)) (Y.best (c :: y) x n))
  have := (X.upd m c).le_best m x y
  --> this : ↑(L x y) ≤ (X.upd m c).best x y m
  have := Y.le_best n (c :: y) x
  --> this : ↑(L (c :: y) x) ≤ Y.best (c :: y) x n
  congr 1
  --> ⊢ max (max (↑(L (c :: y) x)) (↑(X.carry m c 0).toNat + (X.upd m c).best x y m)) (Y.best (c :: y) x n) = max (↑(X.carry m c 0).toNat + (X.upd m c).best x y m) (max (↑(X.carry m c 0).toNat + ↑(L x y)) (Y.best (c :: y) x n))
  omega

end A

end
end

section -- A.Sums


/-! The generating function of pairs of words, and what its convergence says about `value`. -/
noncomputable section
namespace A
open Finset Filter Real

def Z (m n : ℕ) (g : W → W → ℝ) : ℝ := ∑ x : Fin m → Fin 3, ∑ y : Fin n → Fin 3, g (.ofFn x) (.ofFn y)

def gen (z : ℝ) (M N : ℕ) (g : W → W → ℝ) : ℝ := ∑ m ∈ range M, ∑ n ∈ range N, z ^ (m + n) * Z m n g

def w4 (x y : W) : ℝ := 4 ^ L x y

theorem one_le_w4 (x y : W) : 1 ≤ w4 x y := one_le_pow₀ (by norm_num)

theorem w4_pos (x y : W) : 0 < w4 x y := one_pos.trans_le (one_le_w4 x y)

section
variable (z : ℝ) (m n M N : ℕ) (g : W → W → ℝ)

theorem Z_mono {f g : W → W → ℝ} (h : ∀ x y, f x y ≤ g x y) : Z m n f ≤ Z m n g :=
  sum_le_sum fun _ _ => sum_le_sum fun _ _ => h ..

theorem Z_const (a : ℝ) : Z m n (fun _ _ => a) = 3 ^ (m + n) * a := by simp [Z, pow_add, mul_assoc]

theorem Z_nonneg {g : W → W → ℝ} (h : ∀ x y, 0 ≤ g x y) : 0 ≤ Z m n g := by
  simpa [Z_const] using Z_mono m n h

theorem le_Z : 3 ^ (m + n) ≤ Z m n w4 := by simpa [Z_const] using Z_mono m n one_le_w4

theorem one_le_Z : 1 ≤ Z m n w4 := (one_le_pow₀ (by norm_num)).trans (le_Z m n)

theorem Z_swap : Z m n (fun x y => g y x) = Z n m g := sum_comm

theorem Z_succ : Z m (n + 1) g = ∑ c, Z m n fun x y => g x (c :: y) := by
  simp only [Z]
  --> ⊢ ∑ x, ∑ y, g (List.ofFn x) (List.ofFn y) = ∑ c, ∑ x, ∑ x_1, g (List.ofFn x) (c :: List.ofFn x_1)
  rw [sum_comm (γ := Fin 3)]
  --> ⊢ ∑ x, ∑ y, g (List.ofFn x) (List.ofFn y) = ∑ y, ∑ x, ∑ x_1, g (List.ofFn y) (x :: List.ofFn x_1)
  congr 1 with x
  --> x : Fin m → Fin 3
  --> ⊢ ∑ y, g (List.ofFn x) (List.ofFn y) = ∑ x_1, ∑ x_2, g (List.ofFn x) (x_1 :: List.ofFn x_2)
  rw [← (Fin.consEquiv _).sum_comp, Fintype.sum_prod_type]
  --> ⊢ ∑ x_1, ∑ y, g (List.ofFn x) (List.ofFn ((Fin.consEquiv fun i => Fin 3) (x_1, y))) = …
  simp

theorem Z_mul : Z m n w4 * Z M N w4 ≤ Z (m + M) (n + N) w4 := by
  simp only [Z, sum_mul_sum, ← (Fin.appendEquiv _ _).sum_comp, Fintype.sum_prod_type]
  --> ⊢ ∑ x, ∑ x_1, ∑ i, ∑ j, w4 (List.ofFn x) (List.ofFn i) * w4 (List.ofFn x_1) (List.ofFn j) ≤ ∑ x, ∑ y, ∑ x_1, ∑ y_1, w4 (List.ofFn ((Fin.appendEquiv m M) (x, y))) (List.ofFn ((Fin.appendEquiv n N) (x_1, y_1)))
  gcongr
  --> x✝ : Fin m → Fin 3;  a✝³ : x✝ ∈ univ;  x : Fin M → Fin 3;  a✝² : x ∈ univ;  i : Fin n → Fin 3
  --> a✝¹ : i ∈ univ;  j : Fin N → Fin 3;  a✝ : j ∈ univ
  --> ⊢ w4 (List.ofFn x✝) (List.ofFn i) * w4 (List.ofFn x) (List.ofFn j) ≤ w4 (List.ofFn ((Fin.appendEquiv m M) (x✝, x))) (List.ofFn ((Fin.appendEquiv n N) (i, j)))
  simp only [w4, Fin.appendEquiv, Equiv.coe_fn_mk, List.ofFn_fin_append, ← pow_add]
  --> ⊢ 4 ^ (L (List.ofFn x✝) (List.ofFn i) + L (List.ofFn x) (List.ofFn j)) ≤ 4 ^ L (List.ofFn x✝ ++ List.ofFn x) (List.ofFn i ++ List.ofFn j)
  exact pow_le_pow_right₀ (by norm_num) (L_append ..)

theorem gen_swap : gen z N N (fun x y => g y x) = gen z N N g := by
  rw [gen, sum_comm]
  --> ⊢ (∑ y ∈ range N, ∑ x ∈ range N, z ^ (x + y) * Z x y fun x y => g y x) = gen z N N g
  simp only [Z_swap _ _ g, gen, add_comm]

theorem gen_mul (a : ℝ) : gen z M N (fun x y => a * g x y) = a * gen z M N g := by
  simp only [gen, Z, mul_sum, mul_left_comm a]

theorem gen_add (f : W → W → ℝ) : gen z M N (fun x y => f x y + g x y) = gen z M N f + gen z M N g := by
  simp only [gen, Z, sum_add_distrib, mul_add]

theorem gen_perm (σ : Equiv.Perm (Fin 3)) : gen z M N (fun x y => g (x.map σ) (y.map σ)) = gen z M N g := by
  refine sum_congr rfl fun m _ => sum_congr rfl fun n _ => congrArg _ ?_
  --> m : ℕ;  x✝¹ : m ∈ range M;  n : ℕ;  x✝ : n ∈ range N
  --> ⊢ (Z m n fun x y => g (List.map (⇑σ) x) (List.map (⇑σ) y)) = Z m n g
  refine Fintype.sum_equiv (.piCongrRight fun _ => σ) _ _ fun x => Fintype.sum_equiv (.piCongrRight fun _ => σ) _ _ fun y => ?_
  --> x : Fin m → Fin 3;  y : Fin n → Fin 3
  --> ⊢ (fun x y => …) (List.ofFn x) (List.ofFn y) = g (List.ofFn ((Equiv.piCongrRight fun x => σ) x)) (List.ofFn ((Equiv.piCongrRight fun x => σ) y))
  simp only [List.map_ofFn]
  --> ⊢ g (List.ofFn (⇑σ ∘ x)) (List.ofFn (⇑σ ∘ y)) = …
  rfl

theorem gen_succ : gen z M (N + 1) g =
    ∑ m ∈ range M, z ^ m * Z m 0 (fun x _ => g x []) + z * ∑ c, gen z M N fun x y => g x (c :: y) := by
  simp only [gen]
  --> ⊢ ∑ m ∈ range M, ∑ n ∈ range (N + 1), z ^ (m + n) * Z m n g = … + z * ∑ c, ∑ m ∈ range M, ∑ n ∈ range N, z ^ (m + n) * Z m n fun x y => g x (c :: y)
  rw [sum_comm (γ := Fin 3), mul_sum, ← sum_add_distrib]
  --> ⊢ … = ∑ x ∈ range M, ((z ^ x * Z x 0 fun x x_1 => g x []) + z * ∑ x_1, ∑ n ∈ range N, z ^ (x + n) * Z x n fun x y => g x (x_1 :: y))
  congr 1 with m
  --> m : ℕ
  --> ⊢ … = (z ^ m * Z m 0 fun x x_1 => g x []) + z * ∑ x, ∑ n ∈ range N, z ^ (m + n) * Z m n fun x_1 y => g x_1 (x :: y)
  rw [sum_range_succ', add_comm, sum_comm, mul_sum]
  --> ⊢ z ^ (m + 0) * Z m 0 g + ∑ k ∈ range N, z ^ (m + (k + 1)) * Z m (k + 1) g = (z ^ m * Z m 0 fun x x_1 => g x []) + ∑ i ∈ range N, z * ∑ x, z ^ (m + i) * Z m i fun x_1 y => g x_1 (x :: y)
  congr 2 with n
  --> n : ℕ  ⊢ z ^ (m + (n + 1)) * Z m (n + 1) g = z * ∑ x, z ^ (m + n) * Z m n fun x_1 y => g x_1 (x :: y)
  rw [← mul_sum, Z_succ]
  --> ⊢ (z ^ (m + (n + 1)) * ∑ c, Z m n fun x y => g x (c :: y)) = z * (z ^ (m + n) * ∑ i, Z m n fun x y => g x (i :: y))
  ring

variable {z}

theorem gen_mono (hz : 0 ≤ z) {f g : W → W → ℝ} (h : ∀ x y, f x y ≤ g x y) : gen z M N f ≤ gen z M N g := by
  unfold gen
  --> ⊢ ∑ m ∈ range M, ∑ n ∈ range N, z ^ (m + n) * Z m n f ≤ ∑ m ∈ range M, ∑ n ∈ range N, z ^ (m + n) * Z m n g
  gcongr
  --> m : ℕ;  a✝¹ : m ∈ range M;  n : ℕ;  a✝ : n ∈ range N  ⊢ Z m n f ≤ Z m n g
  exact Z_mono _ _ h

theorem gen_le (hz : 0 ≤ z) {g : W → W → ℝ} (h : ∀ x y, 0 ≤ g x y) {m n M N : ℕ} (hm : m ≤ M) (hn : n ≤ N) :
    gen z m n g ≤ gen z M N g := by
  simp only [gen, ← sum_product']
  --> ⊢ ∑ x ∈ range m ×ˢ range n, z ^ (x.1 + x.2) * Z x.1 x.2 g ≤ ∑ x ∈ range M ×ˢ range N, z ^ (x.1 + x.2) * Z x.1 x.2 g
  exact sum_le_sum_of_subset_of_nonneg (by gcongr) fun _ _ _ => mul_nonneg (by positivity) (Z_nonneg _ _ h)

end

theorem moment_eq (n : ℕ) : Problem.moment n = Z n n w4 / 9 ^ n := rfl

theorem rate_le {n : ℕ} (h : 0 < n) (l : ℝ) : log (Problem.moment n) / n ≤ 2 * l - log 9 ↔ Z n n w4 ≤ exp l ^ (n + n) := by
  have := one_le_Z n n
  --> this : 1 ≤ Z n n w4
  rw [moment_eq, div_le_iff₀ (by positivity), log_div (by positivity) (by positivity), log_pow, ← exp_nat_mul,
    ← log_le_iff_le_exp (by positivity), Nat.cast_add]
  --> ⊢ log (Z n n w4) - ↑n * log 9 ≤ (2 * l - log 9) * ↑n ↔ log (Z n n w4) ≤ (↑n + ↑n) * l
  constructor <;> intro <;> linarith

theorem rate_mem (n : ℕ) : 0 ≤ log (Problem.moment n) / n ∧ log (Problem.moment n) / n ≤ log 4 := by
  have e : (3 : ℝ) ^ (n + n) = 9 ^ n := by rw [pow_add, ← mul_pow]; /-> ⊢ (3 * 3) ^ n = 9 ^ n -/ norm_num
  have h1 : 1 ≤ Problem.moment n := by rw [moment_eq, one_le_div (by positivity), ← e]; /-> ⊢ 3 ^ (n + n) ≤ Z n n w4 -/ exact le_Z ..
  have h2 : Problem.moment n ≤ 4 ^ n := by
    rw [moment_eq, div_le_iff₀' (by positivity), ← e, ← Z_const]
    --> ⊢ Z n n w4 ≤ Z n n fun x x_1 => 4 ^ n
    exact sum_le_sum fun x _ => sum_le_sum fun y _ => pow_le_pow_right₀ (by norm_num) ((L_le_length ..).trans (by simp))
  refine ⟨div_nonneg (log_nonneg h1) n.cast_nonneg, div_le_of_le_mul₀ n.cast_nonneg (by positivity) ?_⟩
  --> ⊢ log (Problem.moment n) ≤ log 4 * ↑n
  rw [mul_comm, ← log_pow]
  --> ⊢ log (Problem.moment n) ≤ log (4 ^ n)
  gcongr

theorem gen_bounded {l : ℝ} (h : value < 2 * l - log 9) : ∃ C, ∀ N, gen (exp (-l)) N N w4 ≤ C := by
  obtain ⟨k, h1, h2⟩ := exists_between (show (value + log 9) / 2 < l by linarith)
  --> k : ℝ;  h1 : (value + log 9) / 2 < k;  h2 : k < l
  obtain ⟨a, ha⟩ := eventually_atTop.1 (eventually_lt_of_limsup_lt (show value < 2 * k - log 9 by linarith)
    (isBoundedUnder_of ⟨_, fun n => (rate_mem n).2⟩))
  --> a : ℕ;  ha : ∀ (b : ℕ), a ≤ b → log (Problem.moment b) / ↑b < 2 * k - log 9
  have b (m n) : Z m n w4 ≤ exp k ^ (m + n + (a + 1)) := by
    have h3 := (rate_le (by omega) k).1 (ha (m + n + (a + 1)) (by omega)).le
    --> h3 : Z (m + n + (a + 1)) (m + n + (a + 1)) w4 ≤ rexp k ^ (m + n + (a + 1) + (m + n + (a + 1)))
    have h4 := Z_mul m n n m
    --> h4 : Z m n w4 * Z n m w4 ≤ Z (m + n) (n + m) w4
    rw [← Z_swap m n, show (fun x y => w4 y x) = w4 by ext; simp only [w4, L_comm], add_comm n] at h4
    --> h4 : Z m n w4 * Z m n w4 ≤ Z (m + n) (m + n) w4
    have := one_le_Z (m + n) (m + n)
    --> this : 1 ≤ Z (m + n) (m + n) w4
    grw [← Z_mul, ← one_le_Z (a + 1), mul_one, ← h4, pow_add] at h3
    --> h3 : Z m n w4 * Z m n w4 ≤ rexp k ^ (m + n + (a + 1)) * rexp k ^ (m + n + (a + 1))
    exact nonneg_le_nonneg_of_sq_le_sq (by positivity) h3
  obtain ⟨S, hS⟩ := summable_geometric_of_lt_one (exp_pos (-l + k)).le (exp_lt_one_iff.2 (by linarith))
  --> S : ℝ;  hS : HasSum (fun n => rexp (-l + k) ^ n) S
  refine ⟨S ^ 2 * exp k ^ (a + 1), fun N => ?_⟩
  --> N : ℕ  ⊢ gen (rexp (-l)) N N w4 ≤ S ^ 2 * rexp k ^ (a + 1)
  grw [← sum_le_hasSum (range N) (fun _ _ => by positivity) hS]
  --> ⊢ gen (rexp (-l)) N N w4 ≤ (∑ i ∈ range N, rexp (-l + k) ^ i) ^ 2 * rexp k ^ (a + 1)
  rw [sq, sum_mul_sum]
  --> ⊢ gen (rexp (-l)) N N w4 ≤ (∑ i ∈ range N, ∑ j ∈ range N, rexp (-l + k) ^ i * rexp (-l + k) ^ j) * rexp k ^ (a + 1)
  simp only [gen, sum_mul]
  --> ⊢ ∑ m ∈ range N, ∑ n ∈ range N, rexp (-l) ^ (m + n) * Z m n w4 ≤ ∑ x ∈ range N, ∑ i ∈ range N, rexp (-l + k) ^ x * rexp (-l + k) ^ i * rexp k ^ (a + 1)
  gcongr 2 with m _ n _
  --> m : ℕ;  a✝¹ : m ∈ range N;  n : ℕ;  a✝ : n ∈ range N
  --> ⊢ rexp (-l) ^ (m + n) * Z m n w4 ≤ rexp (-l + k) ^ m * rexp (-l + k) ^ n * rexp k ^ (a + 1)
  grw [b, exp_add]
  --> ⊢ rexp (-l) ^ (m + n) * rexp k ^ (m + n + (a + 1)) ≤ (rexp (-l) * rexp k) ^ m * (rexp (-l) * rexp k) ^ n * rexp k ^ (a + 1)
  apply le_of_eq
  --> ⊢ rexp (-l) ^ (m + n) * rexp k ^ (m + n + (a + 1)) = (rexp (-l) * rexp k) ^ m * (rexp (-l) * rexp k) ^ n * rexp k ^ (a + 1)
  ring

theorem gen_unbounded {l : ℝ} (h : 2 * l - log 9 < value) : Tendsto (fun N => gen (exp (-l)) N N w4) atTop atTop := by
  have p (m n) : 0 ≤ exp (-l) ^ (m + n) * Z m n w4 := by have := one_le_Z m n; /-> this : 1 ≤ Z m n w4 -/ positivity
  refine tendsto_atTop_mono (fun N => sum_le_sum fun m hm => single_le_sum (fun n _ => p m n) hm)
    ((not_summable_iff_tendsto_nat_atTop_of_nonneg fun n => p n n).1 fun s => ?_)
  --> s : Summable fun n => rexp (-l) ^ (n + n) * Z n n w4  ⊢ False
  obtain ⟨n, h1, h2, h3⟩ := ((frequently_lt_of_lt_limsup (isCoboundedUnder_le_of_le _ fun n => (rate_mem n).1) h).and_eventually
    ((s.tendsto_atTop_zero.eventually_le_const one_pos).and (eventually_gt_atTop 0))).exists
  --> n : ℕ;  h1 : 2 * l - log 9 < log (Problem.moment n) / ↑n;  h2 : rexp (-l) ^ (n + n) * Z n n w4 ≤ 1
  --> h3 : 0 < n
  rw [exp_neg, inv_pow, inv_mul_le_one₀ (by positivity), ← rate_le h3] at h2
  --> h2 : log (Problem.moment n) / ↑n ≤ 2 * l - log 9
  exact h1.not_ge h2

end A

end
end

section -- A.Bits


/-! Arms as 60-bit words, and the bit-parallel update. -/
namespace A

def enc (f : ℕ → Bool) (o : ℕ) : ℕ → ℕ
  | 0 => 0
  | k + 1 => 2 * enc f o k + (f (o + k)).toNat

section
variable (f g : ℕ → Bool) (o k : ℕ)

theorem enc_lt : enc f o k < 2 ^ k := by
  induction k with
  --> ⊢ enc f o 0 < 2 ^ 0
  | zero => simp [enc]
  --> ih : enc f o k < 2 ^ k  ⊢ enc f o (k + 1) < 2 ^ (k + 1)
  | succ k ih => have := (f (o + k)).toNat_le; rw [enc]; /-> this : (f (o + k)).toNat ≤ 1  ⊢ 2 * enc f o k + (f (o + k)).toNat < 2 ^ (k + 1) -/ omega

theorem enc_add (l : ℕ) : enc f o (k + l) = 2 ^ l * enc f o k + enc f (o + k) l := by
  induction l with
  --> ⊢ enc f o (k + 0) = 2 ^ 0 * enc f o k + enc f (o + k) 0
  | zero => simp [enc]
  --> ih : enc f o (k + l) = 2 ^ l * enc f o k + enc f (o + k) l
  --> ⊢ enc f o (k + (l + 1)) = 2 ^ (l + 1) * enc f o k + enc f (o + k) (l + 1)
  | succ l ih => rw [← add_assoc, enc, enc, ih, add_assoc]; /-> ⊢ 2 * (2 ^ l * enc f o k + enc f (o + k) l) + (f (o + (k + l))).toNat = 2 ^ (l + 1) * enc f o k + (2 * enc f (o + k) l + (f (o + (k + l))).toNat) -/ ring

theorem enc_div (l : ℕ) : enc f o (k + l) / 2 ^ l = enc f o k := by
  rw [enc_add, Nat.mul_add_div (by positivity), Nat.div_eq_of_lt (enc_lt ..), add_zero]

theorem enc_mod (l : ℕ) : enc f o (k + l) % 2 ^ l = enc f (o + k) l := by
  rw [enc_add, Nat.mul_add_mod, Nat.mod_eq_of_lt (enc_lt ..)]

theorem enc_half : enc f o (k + 1) / 2 = enc f o k := enc_div f o k 1

theorem enc_last : enc f o (k + 1) % 2 = (f (o + k)).toNat := (enc_mod f o k 1).trans (by simp [enc])

theorem enc_and : enc f o k &&& enc g o k = enc (fun p => f p && g p) o k := by
  induction k with
  --> ⊢ enc f o 0 &&& enc g o 0 = enc (fun p => f p && g p) o 0
  | zero => simp [enc]
  --> ih : enc f o k &&& enc g o k = enc (fun p => f p && g p) o k
  --> ⊢ enc f o (k + 1) &&& enc g o (k + 1) = enc (fun p => f p && g p) o (k + 1)
  | succ k ih => simp only [enc, ← Nat.bit_val, Nat.land_bit, ih]

theorem enc_or : enc f o k ||| enc g o k = enc (fun p => f p || g p) o k := by
  induction k with
  --> ⊢ enc f o 0 ||| enc g o 0 = enc (fun p => f p || g p) o 0
  | zero => simp [enc]
  --> ih : enc f o k ||| enc g o k = enc (fun p => f p || g p) o k
  --> ⊢ enc f o (k + 1) ||| enc g o (k + 1) = enc (fun p => f p || g p) o (k + 1)
  | succ k ih => simp only [enc, ← Nat.bit_val, Nat.lor_bit, ih]

theorem enc_sum (s c : ℕ → Bool)
    (h : ∀ p < o + k, (f p).toNat + (g p).toNat + (c (p + 1)).toNat = 2 * (c p).toNat + (s p).toNat) :
    enc f o k + enc g o k + (c (o + k)).toNat = 2 ^ k * (c o).toNat + enc s o k := by
  induction k with
  --> h : ∀ p < o + 0, (f p).toNat + (g p).toNat + (c (p + 1)).toNat = 2 * (c p).toNat + (s p).toNat
  --> ⊢ enc f o 0 + enc g o 0 + (c (o + 0)).toNat = 2 ^ 0 * (c o).toNat + enc s o 0
  | zero => simp [enc]
  | succ k ih =>
    --> ih : (∀ p < o + k, (f p).toNat + (g p).toNat + (c (p + 1)).toNat = 2 * (c p).toNat + (s p).toNat) → enc f o k + enc g o k + (c (o + k)).toNat = 2 ^ k * (c o).toNat + enc s o k
    --> h : ∀ p < o + (k + 1), (f p).toNat + (g p).toNat + (c (p + 1)).toNat = 2 * (c p).toNat + (s p).toNat
    --> ⊢ enc f o (k + 1) + enc g o (k + 1) + (c (o + (k + 1))).toNat = 2 ^ (k + 1) * (c o).toNat + enc s o (k + 1)
    simp only [enc, ← add_assoc]
    --> ⊢ 2 * enc f o k + (f (o + k)).toNat + 2 * enc g o k + (g (o + k)).toNat + (c (o + k + 1)).toNat = 2 ^ (k + 1) * (c o).toNat + 2 * enc s o k + (s (o + k)).toNat
    linear_combination 2 * ih (fun p _ => h p (by omega)) + h (o + k) (by omega)

theorem enc_congr {f g : ℕ → Bool} {o o' k : ℕ} (h : ∀ j < k, f (o + j) = g (o' + j)) : enc f o k = enc g o' k := by
  induction k with
  --> h : ∀ j < 0, f (o + j) = g (o' + j)  ⊢ enc f o 0 = enc g o' 0
  | zero => rfl
  --> ih : (∀ j < k, f (o + j) = g (o' + j)) → enc f o k = enc g o' k
  --> h : ∀ j < k + 1, f (o + j) = g (o' + j)  ⊢ enc f o (k + 1) = enc g o' (k + 1)
  | succ k ih => rw [enc, enc, ih fun j _ => h j (by omega), h k (by omega)]

theorem enc_false : enc (fun _ => false) o k = 0 := by induction k <;> simp [enc, *]

end

def wd (f : ℕ → Bool) (i : ℕ) : ℕ := enc f (60 * i) 60

theorem wd_lt (f : ℕ → Bool) (i : ℕ) : wd f i < 1152921504606846976 := enc_lt ..

theorem wd_cons (f : ℕ → Bool) (b : Bool) (i t : ℕ) (h : t % 2 = (cons b f (60 * i)).toNat) :
    wd f i / 2 + t % 2 * 576460752303423488 = wd (cons b f) i := by
  have : enc (cons b f) (60 * i + 1) 59 = enc f (60 * i) 59 := enc_congr fun j _ => by rw [add_right_comm]; /-> j : ℕ;  x✝ : j < 59  ⊢ cons b f (60 * i + j + 1) = f (60 * i + j) -/ rfl
  rw [wd, wd, enc_half, enc_add (cons b f) _ 1 59, this, h, enc.eq_2 _ _ 0, enc.eq_1, add_zero]
  --> ⊢ enc f (60 * i) 59 + (cons b f (60 * i)).toNat * 576460752303423488 = 2 ^ 59 * (2 * 0 + (cons b f (60 * i)).toNat) + enc f (60 * i) 59
  ring

theorem wd_cons_succ (f : ℕ → Bool) (b : Bool) (i : ℕ) :
    wd f (i + 1) / 2 + wd f i % 2 * 576460752303423488 = wd (cons b f) (i + 1) :=
  wd_cons _ _ _ _ (enc_last ..)

def andC (a b : ℕ) : ℕ → ℕ
  | 0 => 0
  | i + 1 => (andC a b i + a / 2 ^ i % 2 * (b / 2 ^ i % 2) % 2 * 2 ^ i % 2 ^ (i + 1)) % 2 ^ (i + 1)

theorem andC_eq (a b k : ℕ) : andC a b k = (a &&& b) % 2 ^ k := by
  induction k with
  --> ⊢ andC a b 0 = (a &&& b) % 2 ^ 0
  | zero => simp [andC, Nat.mod_one]
  | succ k ih =>
    --> ih : andC a b k = (a &&& b) % 2 ^ k  ⊢ andC a b (k + 1) = (a &&& b) % 2 ^ (k + 1)
    have (a b : ℕ) : a % 2 * (b % 2) % 2 = (a &&& b) % 2 := by
      rw [show (a &&& b) % 2 = a % 2 &&& b % 2 from Nat.and_mod_two_pow (n := 1)]
      --> ⊢ a % 2 * (b % 2) % 2 = a % 2 &&& b % 2
      rcases a.mod_two_eq_zero_or_one with h | h <;> rcases b.mod_two_eq_zero_or_one with k | k <;> rw [h, k] <;> rfl
    rw [andC, ih, this, ← Nat.and_div_two_pow, Nat.add_mod_mod, mul_comm, ← Nat.mod_pow_succ, Nat.mod_mod]

theorem or_eq {a b : ℕ} (ha : a < 2 ^ 61) (hb : b < 2 ^ 61) :
    2305843009213693951 - andC (18446744073709551615 - a) (18446744073709551615 - b) 61 = a ||| b := by
  have h := Nat.or_lt_two_pow ha hb
  --> h : a ||| b < 2 ^ 61
  have e (a : ℕ) : 18446744073709551615 - a = 2 ^ 64 - (a + 1) := by omega
  have : (2 ^ 64 - (a + 1)) &&& (2 ^ 64 - (b + 1)) = 2 ^ 64 - ((a ||| b) + 1) := by
    apply Nat.eq_of_testBit_eq fun i => ?_
    --> i : ℕ  ⊢ (2 ^ 64 - (a + 1) &&& 2 ^ 64 - (b + 1)).testBit i = (2 ^ 64 - ((a ||| b) + 1)).testBit i
    rw [Nat.testBit_and, Nat.testBit_two_pow_sub_succ (by omega), Nat.testBit_two_pow_sub_succ (by omega),
      Nat.testBit_two_pow_sub_succ (by omega)]
    --> ⊢ (decide (i < 64) && !a.testBit i && (decide (i < 64) && !b.testBit i)) = (decide (i < 64) && !(a ||| b).testBit i)
    by_cases i < 64 <;> simp [*]
  rw [andC_eq, e, e, this]
  --> ⊢ 2305843009213693951 - (2 ^ 64 - ((a ||| b) + 1)) % 2 ^ 61 = a ||| b
  omega

def uw (v m k : ℕ) : ℕ :=
  let u := andC v m 60
  let nr := 18446744073709551615 - (v - u)
  let ns := 18446744073709551615 - ((v % 1152921504606846976 + u) % 2305843009213693952 + k / 1152921504606846976)
  2305843009213693951 - andC nr ns 61

namespace Arm
variable (X : Arm) (N : ℕ) (c : Fin 3)

def m (p : ℕ) : Bool := X.x p == c

def kw (i : ℕ) : ℕ := 1152921504606846976 * (X.carry N c (60 * i)).toNat + wd (X.upd N c).v i

theorem kw_div (i : ℕ) : X.kw N c i / 1152921504606846976 = (X.carry N c (60 * i)).toNat := by
  have := wd_lt (X.upd N c).v i
  --> this : wd (X.upd N c).v i < 1152921504606846976
  unfold kw
  --> ⊢ (1152921504606846976 * (X.carry N c (60 * i)).toNat + wd (X.upd N c).v i) / 1152921504606846976 = (X.carry N c (60 * i)).toNat
  omega

theorem kw_mod (i : ℕ) : X.kw N c i % 1152921504606846976 = wd (X.upd N c).v i := by
  have := wd_lt (X.upd N c).v i
  --> this : wd (X.upd N c).v i < 1152921504606846976
  unfold kw
  --> ⊢ (1152921504606846976 * (X.carry N c (60 * i)).toNat + wd (X.upd N c).v i) % 1152921504606846976 = wd (X.upd N c).v i
  omega

theorem select (i : ℕ) : (if c.val = 0 then wd (X.m 0) i else if c.val = 1 then wd (X.m 1) i
    else 1152921504606846975 - (wd (X.m 0) i + wd (X.m 1) i) % 1152921504606846976) = wd (X.m c) i := by
  have h (o k) : enc (X.m 0) o k + enc (X.m 1) o k + enc (X.m 2) o k + 1 = 2 ^ k := by
    induction k with
    --> ⊢ enc (X.m 0) o 0 + enc (X.m 1) o 0 + enc (X.m 2) o 0 + 1 = 2 ^ 0
    | zero => rfl
    | succ k ih =>
      --> ih : enc (X.m 0) o k + enc (X.m 1) o k + enc (X.m 2) o k + 1 = 2 ^ k
      --> ⊢ enc (X.m 0) o (k + 1) + enc (X.m 1) o (k + 1) + enc (X.m 2) o (k + 1) + 1 = 2 ^ (k + 1)
      have : ∀ a : Fin 3, (a == 0).toNat + (a == 1).toNat + (a == 2).toNat = 1 := by decide
      have := this (X.x (o + k))
      --> this : (X.x (o + k) == 0).toNat + (X.x (o + k) == 1).toNat + (X.x (o + k) == 2).toNat = 1
      simp only [enc, m]
      --> ⊢ 2 * enc (X.m 0) o k + (X.x (o + k) == 0).toNat + (2 * enc (X.m 1) o k + (X.x (o + k) == 1).toNat) + (2 * enc (X.m 2) o k + (X.x (o + k) == 2).toNat) + 1 = 2 ^ (k + 1)
      omega
  have : wd (X.m 0) i + wd (X.m 1) i + wd (X.m 2) i + 1 = 2 ^ 60 := h ..
  match c with
  --> ⊢ (if ↑0 = 0 then wd (X.m 0) i else if ↑0 = 1 then wd (X.m 1) i else …) = wd (X.m 0) i
  | 0 => rfl
  --> ⊢ (if ↑1 = 0 then wd (X.m 0) i else if ↑1 = 1 then wd (X.m 1) i else …) = wd (X.m 1) i
  | 1 => rfl
  --> ⊢ (if ↑2 = 0 then wd (X.m 0) i else if ↑2 = 1 then wd (X.m 1) i else …) = wd (X.m 2) i
  | 2 => rw [if_neg (by decide), if_neg (by decide)]; /-> ⊢ 1152921504606846975 - (wd (X.m 0) i + wd (X.m 1) i) % 1152921504606846976 = wd (X.m 2) i -/ omega

theorem uw_eq (i k : ℕ) (h : 60 * i + 60 ≤ N) (hk : k / 1152921504606846976 = (X.carry N c (60 * i + 60)).toNat) :
    uw (wd X.v i) (wd (X.m c) i) k = X.kw N c i := by
  let u p := X.v p && X.m c p
  let r p := X.v p && !X.m c p
  let s p := r p ^^ X.carry N c (p + 1)
  have h1 : andC (wd X.v i) (wd (X.m c) i) 60 = wd u i := by
    rw [andC_eq, wd, wd, enc_and]
    --> ⊢ enc (fun p => X.v p && X.m c p) (60 * i) 60 % 2 ^ 60 = wd u i
    exact Nat.mod_eq_of_lt (enc_lt ..)
  have h2 : wd u i + wd r i + 0 = 2 ^ 60 * 0 + wd X.v i := enc_sum u r _ _ X.v (fun _ => false) fun p _ => by
    --> p : ℕ;  x✝ : p < 60 * i + 60
    --> ⊢ (u p).toNat + (r p).toNat + false.toNat = 2 * false.toNat + (X.v p).toNat
    simp only [u, r]
    --> ⊢ (X.v p && X.m c p).toNat + (X.v p && !X.m c p).toNat + false.toNat = 2 * false.toNat + (X.v p).toNat
    cases X.v p <;> cases X.m c p <;> rfl
  have h3 : wd X.v i + wd u i + _ = _ + wd s i := enc_sum X.v u _ _ s (X.carry N c) fun p _ => by
    --> p : ℕ;  x✝ : p < 60 * i + 60
    --> ⊢ (X.v p).toNat + (u p).toNat + (X.carry N c (p + 1)).toNat = 2 * (X.carry N c p).toNat + (s p).toNat
    rw [carry.eq_1 _ _ _ p, if_pos (by omega)]
    --> ⊢ … = 2 * (X.v p && (X.x p == c || X.carry N c (p + 1))).toNat + (s p).toNat
    simp only [u, r, s, m]
    --> ⊢ (X.v p).toNat + (X.v p && X.x p == c).toNat + (X.carry N c (p + 1)).toNat = … + (X.v p && !X.x p == c ^^ X.carry N c (p + 1)).toNat
    cases X.v p <;> cases X.x p == c <;> cases X.carry N c (p + 1) <;> rfl
  --> h3 : wd X.v i + wd u i + (X.carry N c (60 * i + 60)).toNat = 2 ^ 60 * (X.carry N c (60 * i)).toNat + wd s i
  have h4 : wd r i ||| wd s i = wd (X.upd N c).v i := (enc_or ..).trans (enc_congr fun j _ =>
    (by decide : ∀ a b : Bool, (a || (a ^^ b)) = (a || b)) _ _)
  have := wd_lt X.v i
  --> this : wd X.v i < 1152921504606846976
  have := (X.carry N c (60 * i + 60)).toNat_le
  --> this : (X.carry N c (60 * i + 60)).toNat ≤ 1
  simp only [uw, h1, hk]
  --> ⊢ 2305843009213693951 - andC (18446744073709551615 - (wd X.v i - wd u i)) (18446744073709551615 - ((wd X.v i % 1152921504606846976 + wd u i) % 2305843009213693952 + (X.carry N c (60 * i + 60)).toNat)) 61 = X.kw N c i
  rw [or_eq (by omega) (by omega), show wd X.v i - wd u i = wd r i by omega, Nat.mod_eq_of_lt (wd_lt ..),
    Nat.mod_eq_of_lt (by omega), h3, Nat.two_pow_add_eq_or_of_lt (wd_lt ..), Nat.or_comm, Nat.or_assoc,
    Nat.or_comm (wd s i), h4, ← Nat.two_pow_add_eq_or_of_lt (wd_lt ..)]
  --> ⊢ 2 ^ 60 * (X.carry N c (60 * i)).toNat + wd (X.upd N c).v i = X.kw N c i
  rfl

theorem m_upd : (X.upd N c).m = X.m := rfl

theorem m_push (k : Bool) (a : Fin 3) : (X.push c k).m a = cons (c == a) (X.m a) := by
  ext (_ | _) <;> rfl

theorem v_nil (i : ℕ) : wd nil.v i = 0 := enc_false ..
theorem a_nil (i : ℕ) : wd (nil.m 0) i = 0 := enc_false ..
theorem b_nil (i : ℕ) : wd (nil.m 1) i = 0 := enc_false ..

end Arm

/-- The three probabilities, out of 131072, that any word stands for. -/
def pr0 (q : ℕ) : ℕ := min (q % 131072 + 1) 131070
def pr1 (q : ℕ) : ℕ := min (q / 131072 % 131072 + 1) (131071 - pr0 q)
def pr (q c : ℕ) : ℕ := if c = 0 then pr0 q else if c = 1 then pr1 q else 131072 - pr0 q - pr1 q

def pick (q u : ℕ) : Fin 3 :=
  ⟨(if u < pr0 q then 0 else 1) + (if u < pr0 q + pr1 q then 0 else 1), by split <;> split <;> omega⟩

theorem pr_facts (q : ℕ) : 0 < pr0 q ∧ 0 < pr1 q ∧ pr0 q + pr1 q < 131072 := by
  unfold pr1 pr0
  --> ⊢ 0 < min (q % 131072 + 1) 131070 ∧ 0 < min (q / 131072 % 131072 + 1) (131071 - min (q % 131072 + 1) 131070) ∧ min (q % 131072 + 1) 131070 + min (q / 131072 % 131072 + 1) (131071 - min (q % 131072 + 1) 131070) < 131072
  omega

theorem pr_range (q c : ℕ) : 0 < pr q c ∧ pr q c < 131072 := by
  have := pr_facts q
  --> this : 0 < pr0 q ∧ 0 < pr1 q ∧ pr0 q + pr1 q < 131072
  unfold pr
  --> ⊢ (0 < if c = 0 then pr0 q else if c = 1 then pr1 q else 131072 - pr0 q - pr1 q) ∧ (if c = 0 then pr0 q else if c = 1 then pr1 q else 131072 - pr0 q - pr1 q) < 131072
  split_ifs <;> omega

end A

/-! Lemmas in the shape of the programs' text. -/
namespace A
variable (X Y : Arm) (N : ℕ) (c : Fin 3) (f : ℕ → Bool)

theorem zero_eq (a : ℕ) : (a % 2 + 1) / 8 = 0 := by omega
theorem fold_pick (q u : ℕ) : (if u < pr0 q then 0 else 1) + (if u < pr0 q + pr1 q then 0 else 1) = (pick q u).val := rfl
theorem uw_last (i : ℕ) : uw (wd X.v i) (wd (X.m c) i) 0 = X.kw (60 * i + 60) c i := X.uw_eq _ c i 0 le_rfl (by simp)
theorem uw_next (i j : ℕ) (h : j = i + 1 ∧ 60 * j ≤ N) : uw (wd X.v i) (wd (X.m c) i) (X.kw N c j) = X.kw N c i :=
  X.uw_eq _ c i _ (by omega) (h.1 ▸ X.kw_div ..)
theorem wd_next (b : Bool) (i j : ℕ) (h : j = i + 1) : wd (cons b f) j = wd f j / 2 + wd f i % 2 * 576460752303423488 :=
  h ▸ (wd_cons_succ ..).symm
theorem wd_v (b : Bool) : wd (cons (!b) f) 0 = wd f 0 / 2 + (b.toNat + 1) % 2 * 576460752303423488 :=
  (wd_cons _ _ _ _ (by cases b <;> rfl)).symm
theorem wd_a : wd (cons (c == 0) f) 0 = wd f 0 / 2 + (c.val + 3) / 2 % 2 * 576460752303423488 :=
  (wd_cons _ _ _ _ (by fin_cases c <;> rfl)).symm
theorem wd_b : wd (cons (c == 1) f) 0 = wd f 0 / 2 + c.val % 2 * 576460752303423488 :=
  (wd_cons _ _ _ _ (by fin_cases c <;> rfl)).symm
theorem wd_pos (b : Bool) (j : ℕ) (h : j ≠ 0) : wd (cons b f) j = wd f j / 2 + wd f (j - 1) % 2 * 576460752303423488 :=
  wd_next f b _ j (by omega)
theorem v_push (k : Bool) : (X.push c k).v = cons (!k) X.v := rfl
theorem v_ite (p : Prop) [Decidable p] (i : ℕ) : wd (if p then X else Y).v i = if p then wd X.v i else wd Y.v i := by
  split <;> rfl
theorem m_ite (p : Prop) [Decidable p] (i : ℕ) : wd ((if p then X else Y).m c) i = if p then wd (X.m c) i else wd (Y.m c) i := by
  split <;> rfl

theorem plane_two (i : ℕ) : 1152921504606846975 - (wd (X.m 0) i + wd (X.m 1) i) % 1152921504606846976 = wd (X.m 2) i := X.select 2 i
theorem kw_pick (i : ℕ) : (if c.val = 0 then X.kw N 0 i else if c.val = 1 then X.kw N 1 i else X.kw N 2 i) = X.kw N c i := by
  fin_cases c <;> rfl

theorem flo_le (flo : ℝ → ℕ → ℕ) (h : ∀ x k, flo x k = let y := if k = 0 then 0 else 2 * flo (x / 2) (k - 1)
    if ↑(y + 1) < x then y + 1 else y) (x : ℝ) (k : ℕ) : flo x k = 0 ∨ flo x k ≤ x := by
  induction k generalizing x with
  --> ⊢ flo x 0 = 0 ∨ ↑(flo x 0) ≤ x
  | zero => rw [h]; simp only [if_true]; split; /-> h✝ : ↑(0 + 1) < x  ⊢ 0 + 1 = 0 ∨ ↑(0 + 1) ≤ x -/ exacts [.inr (le_of_lt ‹_›), .inl rfl]
  | succ k ih =>
    --> ih : ∀ (x : ℝ), flo x k = 0 ∨ ↑(flo x k) ≤ x  ⊢ flo x (k + 1) = 0 ∨ ↑(flo x (k + 1)) ≤ x
    rw [h]
    --> ⊢ (let y := if k + 1 = 0 then 0 else 2 * flo (x / 2) (k + 1 - 1); if ↑(y + 1) < x then y + 1 else y) = 0 ∨ ↑(let y := if k + 1 = 0 then 0 else 2 * flo (x / 2) (k + 1 - 1); if ↑(y + 1) < x then y + 1 else y) ≤ x
    simp only [Nat.succ_ne_zero, if_false, Nat.add_sub_cancel]
    --> ⊢ (if ↑(2 * flo (x / 2) k + 1) < x then 2 * flo (x / 2) k + 1 else 2 * flo (x / 2) k) = 0 ∨ ↑(if ↑(2 * flo (x / 2) k + 1) < x then 2 * flo (x / 2) k + 1 else 2 * flo (x / 2) k) ≤ x
    split
    --> h✝ : ↑(2 * flo (x / 2) k + 1) < x  ⊢ 2 * flo (x / 2) k + 1 = 0 ∨ ↑(2 * flo (x / 2) k + 1) ≤ x
    exacts [.inr (le_of_lt ‹_›), (ih (x / 2)).imp (by omega) fun _ => by push_cast; /-> h✝ : ¬↑(2 * flo (x / 2) k + 1) < x;  x✝ : ↑(flo (x / 2) k) ≤ x / 2  ⊢ 2 * ↑(flo (x / 2) k) ≤ x -/ linarith]

end A

end

section -- A.Prob



/-! Bounds on the expectations of recursions that use a draw's numbers and parts in decreasing order. -/
noncomputable section
namespace A
open Chance MeasureTheory ProbabilityTheory Finset
open scoped ENNReal

@[reducible] def sees (s : Set ℕ) : MeasurableSpace Draw :=
  ⨆ k ∈ (fun k : List ℕ × ℕ => k.1.headD k.2) ⁻¹' s, MeasurableSpace.comap (fun d : Draw => d k) inferInstance

theorem sees_le (s : Set ℕ) : sees s ≤ MeasurableSpace.pi :=
  iSup₂_le fun k _ => (measurable_pi_apply k).comap_le

theorem sees_mono {s t : Set ℕ} (h : s ⊆ t) : sees s ≤ sees t := biSup_mono fun _ hk => h hk

theorem sees_eval (k : List ℕ × ℕ) : Measurable[sees {k.1.headD k.2}] fun d : Draw => d k :=
  measurable_iff_comap_le.2 (le_iSup₂_of_le k rfl le_rfl)

theorem sees_part (n : ℕ) : Measurable[sees {n}] (part · n) :=
  @measurable_pi_lambda _ _ _ (sees {n}) _ _ fun k => sees_eval (n :: k.1, k.2)

theorem sees_randint (n R : ℕ) : Measurable[sees {n}] (randint · n R) :=
  ((measurable_from_nat (f := … (left out)

theorem sees_indep (n : ℕ) : Indep (sees {n}) (sees (Set.Iio n)) law :=
  indep_iSup_of_disjoint (fun k => (measurable_pi_apply k).comap_le)
    (iIndepFun_infinitePi (X := … (left out)
    (Disjoint.preimage _ (by simp))

/-- `f` uses only the numbers and parts below `n`, and the mean of its positive part is at most that of `b`. -/
def Ok (n : ℕ) (f : Draw → ℝ) (b : ℝ) : Prop :=
  Measurable[sees (Set.Iio n)] f ∧ ∫⁻ d, .ofReal (f d) ∂law ≤ .ofReal b

theorem Ok.const (n : ℕ) (a : ℝ) : Ok n (fun _ => a) a := ⟨measurable_const, by simp⟩

theorem Ok.weaken {n f a b} (h : Ok n f a) (k : a ≤ b ∨ a ≤ 0) : Ok n f b :=
  ⟨h.1, h.2.trans (ENNReal.ofReal_le_ofReal_iff'.2 k)⟩

theorem Ok.mono {n f a b} (h : Ok n f a) (k : a ≤ b) : Ok n f b := h.weaken (.inl k)

theorem Ok.succ {n f a} (h : Ok n f a) : Ok (n + 1) f a := ⟨h.1.mono (sees_mono (by simp)) le_rfl, h.2⟩

theorem Ok.meas {n f a} (h : Ok n f a) : Measurable f := h.1.mono (sees_le _) le_rfl

theorem Ok.bind {n} {h : Draw → ℕ} {g : ℕ → Draw → ℝ} {b : ℕ → ℝ} {B : ℝ} (hh : Measurable[sees {n}] h)
    (hg : ∀ k, Ok n (g k) (b k)) (hb : ∫⁻ d, .ofReal (b (h d)) ∂law ≤ .ofReal B) : Ok (n + 1) (fun d => g (h d) d) B := by
  constructor
  --> ⊢ Measurable fun d => g (h d) d
  · have {Ω : Type} (m : MeasurableSpace Ω) (h : Ω → ℕ) (g : ℕ → Ω → ℝ) (hh : Measurable h) (hg : ∀ k, Measurable (g k)) :
        Measurable fun d => g (h d) d :=
      (measurable_from_prod_countable_left (f := fun p : Ω × ℕ => g p.2 p.1) hg).comp (measurable_id.prodMk hh)
    exact this _ h g (hh.mono (sees_mono (by simp)) le_rfl) fun k => (hg k).succ.1
  --> ⊢ ∫⁻ (d : Draw), ENNReal.ofReal ((fun d => g (h d) d) d) ∂law ≤ ENNReal.ofReal B
  have m (k : ℕ) : Measurable[sees {n}] fun d => if h d = k then (1 : ℝ≥0∞) else 0 :=
    (measurable_from_nat (f := fun j => if j = k then (1 : ℝ≥0∞) else 0)).comp hh
  have e (g : ℕ → Draw → ℝ≥0∞) (hg : ∀ k, Measurable[sees (Set.Iio n)] (g k)) :
      ∫⁻ d, g (h d) d ∂law = ∑' k, (∫⁻ d, if h d = k then 1 else 0 ∂law) * ∫⁻ d, g k d ∂law := by
    simp only [← lintegral_mul_eq_lintegral_mul_lintegral_of_independent_measurableSpace (sees_le _) (sees_le _)
      (sees_indep n) (m _) (hg _)]
    --> ⊢ ∫⁻ (d : Draw), g (h d) d ∂law = ∑' (k : ℕ), ∫⁻ (ω : Draw), (if h ω = k then 1 else 0) * g k ω ∂law
    rw [← lintegral_tsum]
    --> ⊢ ∫⁻ (d : Draw), g (h d) d ∂law = ∫⁻ (a : Draw), ∑' (i : ℕ), (if h a = i then 1 else 0) * g i a ∂law
    · simp [eq_comm (a := h _)]
    --> ⊢ ∀ (i : ℕ), AEMeasurable (fun ω => (if h ω = i then 1 else 0) * g i ω) law
    · exact fun k => (((m k).mono (sees_le _) le_rfl).mul ((hg k).mono (sees_le _) le_rfl)).aemeasurable
  refine le_trans ?_ hb
  --> ⊢ ∫⁻ (d : Draw), ENNReal.ofReal ((fun d => g (h d) d) d) ∂law ≤ ∫⁻ (d : Draw), ENNReal.ofReal (b (h d)) ∂law
  rw [e (fun k d => .ofReal (g k d)) fun k => ENNReal.measurable_ofReal.comp (hg k).1,
    e (fun k _ => .ofReal (b k)) fun _ => measurable_const]
  --> ⊢ ∑' (k : ℕ), (∫⁻ (d : Draw), if h d = k then 1 else 0 ∂law) * ∫⁻ (d : Draw), ENNReal.ofReal (g k d) ∂law ≤ ∑' (k : ℕ), (∫⁻ (d : Draw), if h d = k then 1 else 0 ∂law) * ∫⁻ (d : Draw), ENNReal.ofReal (b k) ∂law
  gcongr 2 with k
  --> k : ℕ  ⊢ ∫⁻ (d : Draw), ENNReal.ofReal (g k d) ∂law ≤ ∫⁻ (d : Draw), ENNReal.ofReal (b k) ∂law
  simpa using (hg k).2

theorem Ok.rand {n R : ℕ} {g : ℕ → Draw → ℝ} {b : ℕ → ℝ} (hR : 0 < R) (hg : ∀ k, Ok n (g k) (b k)) (hb : ∀ k, 0 ≤ b k) :
    Ok (n + 1) (fun d => g (randint d n R) d) ((∑ k ∈ range R, b k) / R) := by
  refine Ok.bind (sees_randint n R) hg ?_
  --> ⊢ ∫⁻ (d : Draw), ENNReal.ofReal (b (randint d n R)) ∂law ≤ ENNReal.ofReal ((∑ k ∈ range R, b k) / ↑R)
  have m := measurable_randint n R
  --> m : Measurable fun x => randint x n R
  rw [← lintegral_map (f := fun k => .ofReal (b k)) measurable_from_nat m, lintegral_countable', tsum_eq_sum (s := range R),
    sum_div, ENNReal.ofReal_sum_of_nonneg fun k _ => div_nonneg (hb k) R.cast_nonneg]
  --> ⊢ ∑ b_1 ∈ range R, ENNReal.ofReal (b b_1) * (Measure.map (fun x => randint x n R) law) {b_1} ≤ ∑ i ∈ range R, ENNReal.ofReal (b i / ↑R)
  · gcongr with k hk
    --> k : ℕ;  hk : k ∈ range R
    --> ⊢ ENNReal.ofReal (b k) * (Measure.map (fun x => randint x n R) law) {k} ≤ ENNReal.ofReal (b k / ↑R)
    rw [div_eq_mul_one_div, ENNReal.ofReal_mul (hb k), ← law_randint n (mem_range.1 hk), ofReal_measureReal,
      Measure.map_apply m trivial]
    --> ⊢ ENNReal.ofReal (b k) * law ((fun x => randint x n R) ⁻¹' {k}) ≤ ENNReal.ofReal (b k) * law {d | randint d n R = k}
    rfl
  --> ⊢ ∀ b_1 ∉ range R, ENNReal.ofReal (b b_1) * (Measure.map (fun x => randint x n R) law) {b_1} = 0
  · intro k hk
    --> k : ℕ;  hk : k ∉ range R  ⊢ ENNReal.ofReal (b k) * (Measure.map (fun x => randint x n R) law) {k} = 0
    have (d : Draw) : randint d n R ≠ k := fun e => hk (e ▸ mem_range.2 (randint_lt d n hR))
    simp [Measure.map_apply m, Set.preimage, this]

theorem Ok.step {n q : ℕ} {g : Fin 3 → Draw → ℝ} {b : Fin 3 → ℝ} (hg : ∀ c, Ok n (g c) (b c)) (hb : ∀ c, 0 ≤ b c) :
    Ok (n + 1) (fun d => g (pick q (randint d n 131072)) d) (∑ c : Fin 3, pr q c / 131072 * b c) := by
  refine (Ok.rand (by norm_num) (fun u => hg (pick q u)) fun _ => hb _).mono ?_
  --> ⊢ (∑ k ∈ range 131072, b (pick q k)) / ↑131072 ≤ ∑ c, ↑(pr q ↑c) / 131072 * b c
  have := pr_facts q
  --> this : 0 < pr0 q ∧ 0 < pr1 q ∧ pr0 q + pr1 q < 131072
  have e (m) (f : ℕ → ℕ) (c : Fin 3) (h : ∀ k < m, (pick q (f k)).val = c.val) : ∑ k ∈ range m, b (pick q (f k)) = m * b c := by
    simpa using sum_eq_card_nsmul (s := range m) fun k hk => congrArg b (Fin.ext (h k (mem_range.1 hk)))
  rw [congrArg range (show 131072 = pr0 q + pr1 q + (131072 - pr0 q - pr1 q) by omega), sum_range_add, sum_range_add,
    e _ _ 0, e _ _ 1, e _ _ 2]
  --> ⊢ (↑(pr0 q) * b 0 + ↑(pr1 q) * b 1 + ↑(131072 - pr0 q - pr1 q) * b 2) / ↑131072 ≤ ∑ c, ↑(pr q ↑c) / 131072 * b c
  · simp [Fin.sum_univ_three, pr]
    --> ⊢ … / 131072 ≤ ↑(pr0 q) / 131072 * b 0 + ↑(pr1 q) / 131072 * b 1 + ↑(131072 - pr0 q - pr1 q) / 131072 * b 2
    linarith
  --> ⊢ ∀ k < 131072 - pr0 q - pr1 q, ↑(pick q (pr0 q + pr1 q + k)) = ↑2
  all_goals
    intro k hk
    simp only [pick]
    split_ifs <;> omega

theorem sum_pr (q : ℕ) : ∑ c : Fin 3, (pr q c : ℝ) / 131072 = 1 := by
  have : ∑ c : Fin 3, pr q c = 131072 := by have := pr_facts q; simp [Fin.sum_univ_three, pr]; /-> this : 0 < pr0 q ∧ 0 < pr1 q ∧ pr0 q + pr1 q < 131072  ⊢ pr0 q + pr1 q + (131072 - pr0 q - pr1 q) = 131072 -/ omega
  rw [← sum_div, ← Nat.cast_sum, this]
  --> ⊢ ↑131072 / 131072 = 1
  norm_num

theorem Ok.sub {n m} {h : Draw → ℕ} {g : ℕ → Draw → ℝ} {a b : ℝ} (hh : Ok m (fun d => h d) a)
    (hg : ∀ k, Ok n (g k) (k * b)) (hb : 0 ≤ b) : Ok (n + 1) (fun d => g (h (part d n)) d) (a * b) := by
  have m : Measurable h := by simpa using hh.meas.nat_floor
  refine Ok.bind (m.comp (sees_part n)) hg ?_
  --> ⊢ ∫⁻ (d : Draw), ENNReal.ofReal (↑(h (part d n)) * b) ∂law ≤ ENNReal.ofReal (a * b)
  simp only [ENNReal.ofReal_mul' hb]
  --> ⊢ ∫⁻ (d : Draw), ENNReal.ofReal ↑(h (part d n)) * ENNReal.ofReal b ∂law ≤ ENNReal.ofReal a * ENNReal.ofReal b
  rw [lintegral_mul_const' _ _ (by simp), (law_part n).lintegral_comp hh.meas.ennreal_ofReal]
  --> ⊢ (∫⁻ (b : Draw), ENNReal.ofReal ↑(h b) ∂law) * ENNReal.ofReal b ≤ ENNReal.ofReal a * ENNReal.ofReal b
  gcongr
  --> ⊢ ∫⁻ (b : Draw), ENNReal.ofReal ↑(h b) ∂law ≤ ENNReal.ofReal a
  exact hh.2

/-- Ville's inequality, for a product of independent factors with mean at most one that is inspected after each batch. -/
theorem ville {m M} {h : Draw → ℕ} {a : ℝ} (hh : Ok m (fun d => h d) a) (ha : 0 < a) (play : ℕ → ℕ → Draw → ℝ → ℝ)
    (e : ∀ k n d w, play k n d w = if k = 0 ∨ 1000000000 ≤ w then w else
      play (k - 1) M d (w * ∏ i ∈ range n, (if i < n then h (part d (k * M + i)) else 0 : ℕ) / a)) (k n : ℕ) :
    law.real {d | 1000000000 ≤ play k n d 1} ≤ 1 / 10 ^ 9 := by
  have drop (n) (f : ℕ → ℕ) : ∏ i ∈ range n, (if i < n then f i else 0 : ℕ) / a = ∏ i ∈ range n, f i / a :=
    prod_congr rfl fun i h => by rw [if_pos (mem_range.1 h)]
  have key (w : ℝ) (hw : 0 ≤ w) : Ok (k * M + n) (play k n · w) w := by
    induction k generalizing n w with
    --> ⊢ Ok (0 * M + n) (fun x => play 0 n x w) w
    | zero => simpa [e 0] using Ok.const n w
    | succ k ih =>
      --> ih : ∀ (n : ℕ) (w : ℝ), 0 ≤ w → Ok (k * M + n) (fun x => play k n x w) w
      --> ⊢ Ok ((k + 1) * M + n) (fun x => play (k + 1) n x w) w
      simp only [e (k + 1)]
      --> ⊢ Ok ((k + 1) * M + n) (fun x => if k + 1 = 0 ∨ 1000000000 ≤ w then w else play (k + 1 - 1) M x (w * ∏ i ∈ range n, ↑(if i < n then h (part x ((k + 1) * M + i)) else 0) / a)) w
      split
      --> h✝ : k + 1 = 0 ∨ 1000000000 ≤ w  ⊢ Ok ((k + 1) * M + n) (fun x => w) w
      · exact Ok.const ..
      --> h✝ : ¬(k + 1 = 0 ∨ 1000000000 ≤ w)  ⊢ Ok ((k + 1) * M + n) (fun x => …) w
      rename_i big
      --> big : ¬(k + 1 = 0 ∨ 1000000000 ≤ w)
      clear big
      simp only [drop, Nat.add_sub_cancel, add_one_mul k]
      --> ⊢ Ok (k * M + M + n) (fun x => play k M x (w * ∏ i ∈ range n, ↑(h (part x (k * M + M + i))) / a)) w
      induction n generalizing w with
      --> ⊢ Ok (k * M + M + 0) (fun x => play k M x (w * ∏ i ∈ range 0, ↑(h (part x (k * M + M + i))) / a)) w
      | zero => simpa using ih M w hw
      | succ n ih =>
        --> ih : ∀ (w : ℝ), 0 ≤ w → Ok (k * M + M + n) (fun x => play k M x (w * ∏ i ∈ range n, ↑(h (part x (k * M + M + i))) / a)) w
        --> ⊢ Ok (k * M + M + (n + 1)) (fun x => play k M x (w * ∏ i ∈ range (n + 1), ↑(h (part x (k * M + M + i))) / a)) w
        simpa only [prod_range_succ_comm, mul_assoc, mul_div_cancel₀ _ ha.ne', ← add_assoc] using
          Ok.sub (b := w / a) hh (fun k : ℕ => (ih (w * (k / a)) (by positivity)).mono (le_of_eq (by ring))) (by positivity)
  specialize key 1 zero_le_one
  --> key : Ok (k * M + n) (fun x => play k n x 1) 1
  have := (mul_meas_ge_le_lintegral key.meas.ennreal_ofReal (.ofReal 1000000000)).trans key.2
  --> this : ENNReal.ofReal 1000000000 * law {x | ENNReal.ofReal 1000000000 ≤ ENNReal.ofReal (play k n x 1)} ≤ ENNReal.ofReal 1
  have := ENNReal.toReal_le_of_le_ofReal zero_le_one this
  --> this : (ENNReal.ofReal 1000000000 * law {x | ENNReal.ofReal 1000000000 ≤ ENNReal.ofReal (play k n x 1)}).toReal ≤ 1
  norm_num [Measure.real] at this ⊢
  --> this : 1000000000 * (law {x | 1000000000 ≤ play k n x 1}).toReal ≤ 1
  --> ⊢ (law {d | 1000000000 ≤ play k n d 1}).toReal ≤ 1 / 1000000000
  linarith

end A

end
end

section -- A.Low



/-! The lower bound: if it were false, the generating function would make importance weights a supermartingale. -/
noncomputable section
namespace A
open Finset Filter Real Chance Topology

theorem exists_super {l : ℝ} (h : value < 2 * l - log 9) (n : ℕ) : ∃ G : Arm → Arm → ℝ, G .nil .nil = 1 ∧ ∀ X Y,
    1 ≤ G X Y ∧ G Y X = G X Y ∧
    ∑ c, exp (-l) * 4 ^ (X.carry n c 0).toNat * G (X.upd n c) (Y.push c (X.carry n c 0)) ≤ G X Y := by
  obtain ⟨C, hC⟩ := gen_bounded h
  --> C : ℝ;  hC : ∀ (N : ℕ), gen (rexp (-l)) N N w4 ≤ C
  have hz := (exp_pos (-l)).le
  --> hz : 0 ≤ rexp (-l)
  generalize exp (-l) = z at *
  --> z : ℝ;  hC : ∀ (N : ℕ), gen z N N w4 ≤ C;  hz : 0 ≤ z
  --> ⊢ ∃ G, G Arm.nil Arm.nil = 1 ∧ ∀ (X Y : Arm), 1 ≤ G X Y ∧ G Y X = G X Y ∧ ∑ c, z * 4 ^ (X.carry n c 0).toNat * … ≤ G X Y
  have p (X Y x y) := (gain_pos n n X Y x y).le
  --> p : ∀ (X Y : Arm) (x y : W), 0 ≤ gain n n X Y x y
  have mono (X Y) : Monotone fun N => gen z N N (gain n n X Y) := fun _ _ h => gen_le hz (p X Y) h h
  have (X Y : Arm) : ∃ G, Tendsto (fun N => gen z N N (gain n n X Y)) atTop (𝓝 G) := by
    refine ⟨_, tendsto_atTop_ciSup (mono X Y) ⟨4 ^ (n + n) * C, Set.forall_mem_range.2 fun N => ?_⟩⟩
    --> N : ℕ  ⊢ gen z N N (gain n n X Y) ≤ 4 ^ (n + n) * C
    grw [← hC N, ← gen_mul]
    --> ⊢ gen z N N (gain n n X Y) ≤ gen z N N fun x y => 4 ^ (n + n) * w4 x y
    exact gen_mono _ _ hz (gain_le n n X Y)
  choose G hG using this
  --> G : Arm → Arm → ℝ;  hG : ∀ (X Y : Arm), Tendsto (fun N => gen z N N (gain n n X Y)) atTop (𝓝 (G X Y))
  have pos : 0 < G .nil .nil := lt_of_lt_of_le (by simp [gen, Z, gain_pos]) ((mono _ _).ge_of_tendsto (hG _ _) 1)
  refine ⟨fun X Y => G X Y / G .nil .nil, div_self pos.ne', fun X Y => ⟨?_, ?_, ?_⟩⟩
  --> X Y : Arm  ⊢ 1 ≤ (fun X Y => G X Y / G Arm.nil Arm.nil) X Y
  · refine (one_le_div pos).2 (le_of_tendsto_of_tendsto' (hG _ _) (hG _ _) fun N => gen_mono _ _ hz ?_)
    --> N : ℕ  ⊢ ∀ (x y : W), gain n n Arm.nil Arm.nil x y ≤ gain n n X Y x y
    rw [gain_nil]
    --> ⊢ ∀ (x y : W), (fun x y => 4 ^ L x y) x y ≤ gain n n X Y x y
    exact le_gain n n X Y
  --> X Y : Arm  ⊢ (fun X Y => G X Y / G Arm.nil Arm.nil) Y X = (fun X Y => G X Y / G Arm.nil Arm.nil) X Y
  · refine congrArg (· / _) (tendsto_nhds_unique (hG _ _) ((hG X Y).congr fun N => ?_))
    --> N : ℕ  ⊢ gen z N N (gain n n X Y) = gen z N N (gain n n Y X)
    rw [← gen_swap]
    --> ⊢ (gen z N N fun x y => gain n n X Y y x) = gen z N N (gain n n Y X)
    simp only [gain_swap n n X Y]
  --> X Y : Arm
  --> ⊢ ∑ c, z * 4 ^ (X.carry n c 0).toNat * (fun X Y => G X Y / G Arm.nil Arm.nil) (X.upd n c) (Y.push c (X.carry n c 0)) ≤ (fun X Y => G X Y / G Arm.nil Arm.nil) X Y
  · simp only [← mul_div_assoc, ← sum_div]
    --> ⊢ (∑ i, z * 4 ^ (X.carry n i 0).toNat * G (X.upd n i) (Y.push i (X.carry n i 0))) / G Arm.nil Arm.nil ≤ G X Y / G Arm.nil Arm.nil
    gcongr
    --> ⊢ ∑ i, z * 4 ^ (X.carry n i 0).toNat * G (X.upd n i) (Y.push i (X.carry n i 0)) ≤ G X Y
    refine le_of_tendsto_of_tendsto' (tendsto_finsetSum _ fun c _ => (hG _ _).const_mul _)
      ((hG X Y).comp (tendsto_add_atTop_nat 1)) fun N => le_trans ?_ (gen_le hz (p X Y) N.le_succ le_rfl)
    --> N : ℕ
    --> ⊢ ∑ c, z * 4 ^ (X.carry n c 0).toNat * gen z N N (gain n n (X.upd n c) (Y.push c (X.carry n c 0))) ≤ gen z N ((fun a => a + 1) N) (gain n n X Y)
    rw [gen_succ, mul_sum]
    --> ⊢ … ≤ (∑ m ∈ range N, z ^ m * Z m 0 fun x x_1 => gain n n X Y x []) + ∑ i, z * gen z N N fun x y => gain n n X Y x (i :: y)
    refine le_add_of_nonneg_of_le (sum_nonneg fun _ _ => mul_nonneg (by positivity) (Z_nonneg _ _ fun _ _ => p ..)) ?_
    --> ⊢ ∑ c, z * 4 ^ (X.carry n c 0).toNat * gen z N N (gain n n (X.upd n c) (Y.push c (X.carry n c 0))) ≤ ∑ i, z * gen z N N fun x y => gain n n X Y x (i :: y)
    simp only [gain_cons, gen_mul, mul_assoc]
    --> ⊢ ∑ x, z * (4 ^ (X.carry n x 0).toNat * gen z N N (gain n n (X.upd n x) (Y.push x (X.carry n x 0)))) ≤ ∑ x, z * (4 ^ (X.carry n x 0).toNat * gen z N N (gain n (n + 1) (X.upd n x) (Y.push x (X.carry n x 0))))
    gcongr
    --> x : Fin 3;  a✝ : x ∈ univ
    --> ⊢ gen z N N (gain n n (X.upd n x) (Y.push x (X.carry n x 0))) ≤ gen z N N (gain n (n + 1) (X.upd n x) (Y.push x (X.carry n x 0)))
    exact gen_mono _ _ hz fun _ _ => gain_mono _ _ _ _ le_rfl n.le_succ

theorem lower_run {LL LN4 N : ℕ} {LQ pay : ℕ → ℕ} {a b : ℝ} (h : value < 2 * (LL / 1099511627776) - log 9)
    (h4 : exp (LN4 / 1099511627776) ≤ 4) (hq : ∀ q : ℕ, q < 131072 → q * exp (LQ q / 1099511627776) ≤ 131072)
    (ha : 0 ≤ a) (hb : 0 ≤ b) (hp : ∀ l : ℕ, pay l ≤ a + b * exp (l / 1099511627776))
    (run : ℕ → Draw → Arm → Arm → ℕ → ℕ → ℕ)
    (hr : ∀ n X Y aux lw, ∃ (stop q : ℕ) (aux' : Fin 3 → ℕ), ∀ d c, pick q (randint d n 131072) = c → run n d X Y aux lw =
      if n = 0 ∨ stop ≠ 0 then pay (lw + n * LL) else
        run (n - 1) d (if aux' c % 2 = 0 then X.upd N c else Y.push c (X.carry N c 0))
          (if aux' c % 2 = 0 then Y.push c (X.carry N c 0) else X.upd N c) (aux' c)
          (lw + LQ (pr q c) + (X.carry N c 0).toNat * LN4)) (n aux : ℕ) :
    Ok (n + 1) (fun d => run n d .nil .nil aux 0) (a + b * exp (↑(n * LL) / 1099511627776)) := by
  obtain ⟨G, h0, hG⟩ := exists_super h N
  --> G : Arm → Arm → ℝ;  h0 : G Arm.nil Arm.nil = 1
  --> hG : ∀ (X Y : Arm), 1 ≤ G X Y ∧ G Y X = G X Y ∧ ∑ c, rexp (-(↑LL / 1099511627776)) * 4 ^ (X.carry N c 0).toNat * G (X.upd N c) (Y.push c (X.carry N c 0)) ≤ G X Y
  suffices ∀ X Y aux lw, Ok (n + 1) (fun d => run n d X Y aux lw) (a + b * exp (↑(lw + n * LL) / 1099511627776) * G X Y) by
    --> this : ∀ (X Y : Arm) (aux lw : ℕ), Ok (n + 1) (fun d => ↑(run n d X Y aux lw)) (a + b * rexp (↑(lw + n * LL) / 1099511627776) * G X Y)
    simpa [h0] using this .nil .nil aux 0
  induction n using Nat.strong_induction_on with | _ n ih
  --> ih : ∀ m < n, ∀ (X Y : Arm) (aux lw : ℕ), Ok (m + 1) (fun d => ↑(run m d X Y aux lw)) (a + b * rexp (↑(lw + m * LL) / 1099511627776) * G X Y)
  intro X Y aux lw
  --> X Y : Arm;  lw : ℕ
  obtain ⟨stop, q, aux', e⟩ := hr n X Y aux lw
  --> stop q : ℕ;  aux' : Fin 3 → ℕ
  --> e : ∀ (d : Draw) (c : Fin 3), pick q (randint d n 131072) = c → run n d X Y aux lw = if n = 0 ∨ stop ≠ 0 then pay (lw + n * LL) else run (n - 1) d (if aux' c % 2 = 0 then X.upd N c else Y.push c (X.carry N c 0)) (if aux' c % 2 = 0 then Y.push c (X.carry N c 0) else X.upd N c) (aux' c) (lw + LQ (pr q ↑c) + (X.carry N c 0).toNat * LN4)
  simp only [e _ _ rfl]
  by_cases s : n = 0 ∨ stop ≠ 0
  --> s : n = 0 ∨ stop ≠ 0  ⊢ (long)
  · simp only [if_pos s]
    --> ⊢ Ok (n + 1) (fun d => ↑(pay (lw + n * LL))) (a + b * rexp (↑(lw + n * LL) / 1099511627776) * G X Y)
    refine (Ok.const _ _).mono ?_
    --> ⊢ ↑(pay (lw + n * LL)) ≤ a + b * rexp (↑(lw + n * LL) / 1099511627776) * G X Y
    grw [hp, ← (hG X Y).1, mul_one]
  --> s : ¬(n = 0 ∨ stop ≠ 0)  ⊢ (long)
  simp only [if_neg s]
  obtain ⟨n, rfl⟩ : ∃ m, n = m + 1 := ⟨n - 1, by omega⟩
  have sw (p : Prop) [Decidable p] (X Y) : G (if p then X else Y) (if p then Y else X) = G X Y := by
    split
    --> h✝ : p  ⊢ G X Y = G X Y
    exacts [rfl, (hG ..).2.1]
  have p (X Y) : 0 ≤ G X Y := zero_le_one.trans (hG X Y).1
  refine (Ok.step (q := q) (fun c => ih n n.lt_succ_self (if aux' c % 2 = 0 then X.upd N c else Y.push c (X.carry N c 0))
    (if aux' c % 2 = 0 then Y.push c (X.carry N c 0) else X.upd N c) (aux' c) (lw + LQ (pr q c) + (X.carry N c 0).toNat * LN4))
    fun c => add_nonneg ha (mul_nonneg (by positivity) (p ..))).mono ?_
  --> ⊢ ∑ c, ↑(pr q ↑c) / 131072 * (a + b * rexp (↑(lw + LQ (pr q ↑c) + (X.carry N c 0).toNat * LN4 + n * LL) / 1099511627776) * G (if aux' c % 2 = 0 then X.upd N c else Y.push c (X.carry N c 0)) (if aux' c % 2 = 0 then Y.push c (X.carry N c 0) else X.upd N c)) ≤ a + b * rexp (↑(lw + (n + 1) * LL) / 1099511627776) * G X Y
  grw [← (hG X Y).2.2]
  --> ⊢ … ≤ a + … * ∑ c, rexp (-(↑LL / 1099511627776)) * 4 ^ (X.carry N c 0).toNat * G (X.upd N c) (Y.push c (X.carry N c 0))
  simp only [sw, mul_add _ a, sum_add_distrib, ← sum_mul, sum_pr, mul_sum]
  --> ⊢ 1 * a + ∑ x, ↑(pr q ↑x) / 131072 * (b * rexp (↑(lw + LQ (pr q ↑x) + (X.carry N x 0).toNat * LN4 + n * LL) / 1099511627776) * G (X.upd N x) (Y.push x (X.carry N x 0))) ≤ a + ∑ i, … * (rexp (-(↑LL / 1099511627776)) * 4 ^ (X.carry N i 0).toNat * G (X.upd N i) (Y.push i (X.carry N i 0)))
  refine add_le_add (by norm_num) (sum_le_sum fun c _ => ?_)
  --> c : Fin 3;  x✝ : c ∈ univ
  --> ⊢ ↑(pr q ↑c) / 131072 * (b * rexp (↑(lw + LQ (pr q ↑c) + (X.carry N c 0).toNat * LN4 + n * LL) / 1099511627776) * G (X.upd N c) (Y.push c (X.carry N c 0))) ≤ … * (rexp (-(↑LL / 1099511627776)) * 4 ^ (X.carry N c 0).toNat * G (X.upd N c) (Y.push c (X.carry N c 0)))
  have := p (X.upd N c) (Y.push c (X.carry N c 0))
  --> this : 0 ≤ G (X.upd N c) (Y.push c (X.carry N c 0))
  rw [div_mul_eq_mul_div, div_le_iff₀ (by norm_num)]
  --> ⊢ ↑(pr q ↑c) * … ≤ … * 131072
  grw [← h4, ← hq _ (pr_range q c).2]
  --> ⊢ … ≤ … * (rexp (-(↑LL / 1099511627776)) * rexp (↑LN4 / 1099511627776) ^ (X.carry N c 0).toNat * …) * (↑(pr q ↑c) * rexp (↑(LQ (pr q ↑c)) / 1099511627776))
  simp only [Nat.cast_add, Nat.cast_mul, add_div, exp_add, mul_div_assoc, exp_nat_mul, add_mul, one_mul, exp_neg]
  apply le_of_eq
  field_simp

end A

end
end

section -- L.Glue



/-! The program for the lower bound is the process of `lower_run`. -/
noncomputable section
namespace A
open Real Chance

theorem upd_eq (v m k : ℕ) : Numerics.upd v m k 0 0 0 0 0 0 0 0 0 0 = uw v m k := by
  simp -zeta only [uw, andC, Nat.reducePow, Nat.reduceAdd]
  rfl

def runL (n : ℕ) (d : Draw) (X Y : Arm) (aux lw : ℕ) : ℕ := Numerics.run n d aux lw (wd X.v 0) (wd X.v 1) (wd X.v 2) (wd (X.m 0) 0) (wd (X.m 0) 1) (wd (X.m 0) 2) (wd (X.m 1) 0) (wd (X.m 1) 1) (wd (X.m 1) 2) (wd Y.v 0) (wd Y.v 1) (wd Y.v 2) (wd (Y.m 0) 0) (wd (Y.m 0) 1) (wd (Y.m 0) 2) (wd (Y.m 1) 0) (wd (Y.m 1) 1) (wd (Y.m 1) 2) 0 0 0 0 0 0 0 0

theorem lower_main (f : Facts) : 2 * (Numerics.LL / 1099511627776) - log 9 ≤ value := by
  obtain ⟨-, h4, hq, hp, -⟩ := f
  --> h4 : rexp (1524246769571 / 1099511627776) ≤ 4
  --> hq : ∀ q < 131072, ↑q * rexp (↑(Numerics.lq q … (40 numbers) ) / 1099511627776) ≤ 131072
  --> hp : 1 / 10 ^ 9 < law.real {d | Passes d}
  refine not_lt.1 fun h => hp.not_ge ?_
  --> h : value < 2 * (↑Numerics.LL / 1099511627776) - log 9  ⊢ law.real {d | Passes d} ≤ 1 / 10 ^ 9
  have := lower_run (LN4 := 1524246769571) (N := 180) (pay := fun l => Numerics.pay l 0 0 0 0 0 0 0 0 0 0 0 0 0 0 0 0 0 0 0 0) (a := Numerics.base)
    (b := 1099511627776 / exp (↑(Numerics.fuel * Numerics.LL) / 1099511627776)) h (mod_cast h4) hq (by positivity) (by positivity)
    (fun l => (flo_le _ Numerics.flo.eq_1 _ _).elim (fun h => (Nat.cast_eq_zero.2 h).trans_le (by positivity)) id)
    runL ?_ Numerics.fuel Numerics.aux0
  --> this : Ok (Numerics.fuel + 1) (fun d => ↑(runL Numerics.fuel d Arm.nil Arm.nil Numerics.aux0 0)) (↑Numerics.base + 1099511627776 / rexp (↑(Numerics.fuel * Numerics.LL) / 1099511627776) * rexp (↑(Numerics.fuel * Numerics.LL) / 1099511627776))
  · rw [div_mul_cancel₀ _ (exp_pos _).ne'] at this
    --> this : Ok (Numerics.fuel + 1) … (↑Numerics.base + 1099511627776)
    simp only [runL, Arm.v_nil, Arm.a_nil, Arm.b_nil] at this
    --> this : Ok (Numerics.fuel + 1) (fun d => ↑(Numerics.run Numerics.fuel d Numerics.aux0 … (27 numbers) )) (↑Numerics.base + 1099511627776)
    simp only [Passes, and_true]
    --> ⊢ law.real {d | 1000000000 ≤ Numerics.play 1000 Numerics.runs d 1} ≤ 1 / 10 ^ 9
    exact ville (h := Numerics.episode) this (by positivity) _ Numerics.play.eq_1 ..
  intro n X Y aux lw
  --> n : ℕ;  X Y : Arm;  aux lw : ℕ  ⊢ (long)
  obtain ⟨q, hq⟩ : ∃ q, Numerics.big (X.kw 180 0 0) (X.kw 180 0 1) (X.kw 180 0 2) (X.kw 180 1 0) (X.kw 180 1 1) (X.kw 180 1 2) (X.kw 180 2 0) (X.kw 180 2 1) (X.kw 180 2 2) (wd X.v 0) (wd X.v 1) (wd X.v 2) (wd (X.m 0) 0) (wd (X.m 0) 1) (wd (X.m 0) 2) (wd (X.m 1) 0) (wd (X.m 1) 1) (wd (X.m 1) 2) (wd Y.v 0) (wd Y.v 1) (wd Y.v 2) (wd (Y.m 0) 0) (wd (Y.m 0) 1) (wd (Y.m 0) 2) (wd (Y.m 1) 0) (wd (Y.m 1) 1) (wd (Y.m 1) 2) aux … (60 numbers)  = q := ⟨_, rfl⟩
  refine ⟨Numerics.stop n lw (wd X.v 0) (wd X.v 1) (wd Y.v 0) (wd Y.v 1) … (90 numbers) , q, fun c => Numerics.nxt q c aux (wd X.v 0) (wd X.v 1) (wd X.v 2) (wd Y.v 0) (wd Y.v 1) (wd Y.v 2) … (60 numbers) , fun d c hc => ?_⟩
  --> d : Draw;  c : Fin 3;  hc : pick q (randint d n 131072) = c  ⊢ (long)
  rw [runL, Numerics.run]
  simp (disch := decide) only [zero_eq, hq, ← pr0.eq_1, ← pr1.eq_1, ← pr.eq_1, fold_pick, hc, plane_two, kw_pick, upd_eq, uw_last, uw_next,
    Nat.reduceMul, Nat.reduceAdd, Nat.reduceSub, Arm.kw_div, Arm.kw_mod, runL, v_ite, m_ite, Arm.m_upd, Arm.m_push, v_push, wd_v, wd_a, wd_b, wd_pos]

end A

end
end
theorem main : Facts → Lower (1.017695942661) := fun f => f.1.trans (A.lower_main f)
```

## Numerical facts for the upper bound

The proof assumes some finite numerical facts, as the proposition `Facts`, with their definitions in the namespace `Numerics`. They were checked in ball arithmetic by a generated program, which isn't shown.

Some assertions are random. `Passes d` says that those hold for a draw `d` of independent uniform numbers, whose law is `Chance.law`. Of them, `Facts` says only that they hold with probability above 10⁻⁹.

## Proof for the upper bound

What is the same as in the lower bound's proof, or nearly so, is left out.

```lean
-- Left out here: 79 repetitive declarations (W, L, le_L, …, gen_unbounded).
section
noncomputable section
namespace A
open Finset Filter Real Topology

def Tame (g : W → W → ℝ) : Prop := ∃ C, ∀ x y, |g x y| ≤ C * w4 x y

variable {f g : W → W → ℝ}

theorem Tame.add : Tame f → Tame g → Tame fun x y => f x y + g x y :=
  fun ⟨a, h⟩ ⟨b, k⟩ => ⟨a + b, fun x y => by grw [abs_add_le, h, k, add_mul]⟩

theorem Tame.mul (a : ℝ) : Tame g → Tame fun x y => a * g x y :=
  fun ⟨b, k⟩ => ⟨|a| * b, fun x y => by grw [abs_mul, k, mul_assoc]⟩

theorem Tame.of_le (u v : W) (h0 : ∀ x y, 0 ≤ g x y) (h : ∀ x y, g x y ≤ w4 (u ++ x) (v ++ y)) : Tame g :=
  ⟨4 ^ (u.length + v.length), fun x y => by
    --> ⊢ |g x y| ≤ 4 ^ (List.length u + List.length v) * w4 x y
    grw [abs_of_nonneg (h0 x y), h, w4, w4, ← pow_add]
    --> ⊢ 4 ^ L (u ++ x) (v ++ y) ≤ 4 ^ (List.length u + List.length v + L x y)
    exact pow_le_pow_right₀ (by norm_num) (L_prefix ..)⟩

theorem tame_w4 (u v : W) : Tame fun x y => w4 (u ++ x) (v ++ y) := .of_le u v (fun _ _ => (w4_pos ..).le) fun _ _ => le_rfl

theorem tame_gain (m n : ℕ) (X Y : Arm) : Tame (gain m n X Y) :=
  ⟨_, fun _ _ => (abs_of_pos (gain_pos ..)).trans_le (gain_le ..)⟩

theorem L_map (σ : Equiv.Perm (Fin 3)) (x y : W) : L (x.map σ) (y.map σ) = L x y := by
  have h (σ : Fin 3 → Fin 3) (x y : W) : L x y ≤ L (x.map σ) (y.map σ) := by
    obtain ⟨z, a, b, e⟩ := exists_L x y
    --> z : List (Fin 3);  a : z.Sublist x;  b : z.Sublist y;  e : L x y = z.length
    simpa [e] using le_L (a.map σ) (b.map σ)
  exact le_antisymm ((h σ.symm ..).trans (by simp)) (h ..)

theorem Tame.perm (σ : Equiv.Perm (Fin 3)) : Tame g → Tame fun x y => g (x.map σ) (y.map σ) :=
  fun ⟨b, k⟩ => ⟨b, fun x y => by grw [k, w4, L_map, w4]⟩

structure Mean (z : ℝ) (ν : (W → W → ℝ) → ℝ) : Prop where
  pos : 0 < z
  small : z ≤ 0.2004
  one : ν w4 = 1
  lin {f g u v : W → W → ℝ} (a b c : ℝ) : Tame f → Tame g → Tame u → Tame v →
    (∀ x y, f x y + a * g x y ≤ b * u x y + c * v x y) → ν f + a * ν g ≤ b * ν u + c * ν v
  swap (g : W → W → ℝ) : ν (fun x y => g y x) = ν g
  perm (g : W → W → ℝ) (σ : Equiv.Perm (Fin 3)) : ν (fun x y => g (x.map σ) (y.map σ)) = ν g
  step {g : W → W → ℝ} : Tame g → (∀ x y, 0 ≤ g x y) → ν g ≤ z * ∑ c, ν fun x y => g x (c :: y)

theorem exists_mean {l : ℝ} (h : 2 * l - log 9 < value) (small : exp (-l) ≤ 0.2004) : ∃ ν, Mean (exp (-l)) ν := by
  have big := (gen_unbounded h).mono_left Nat.hyperfilter_le_atTop
  --> big : Tendsto (fun N => gen (rexp (-l)) N N w4) (↑(hyperfilter ℕ)) atTop
  have hz := exp_pos (-l)
  --> hz : 0 < rexp (-l)
  generalize exp (-l) = z at *
  --> z : ℝ;  small : z ≤ 0.2004;  big : Tendsto (fun N => gen z N N w4) (↑(hyperfilter ℕ)) atTop
  --> hz : 0 < z  ⊢ ∃ ν, Mean z ν
  have pos := big.eventually_gt_atTop 0
  --> pos : ∀ᶠ (x : ℕ) in ↑(hyperfilter ℕ), 0 < gen z x x w4
  let ν (g : W → W → ℝ) := limUnder (hyperfilter ℕ) fun N => gen z N N g / gen z N N w4
  have lim {g} (t : Tame g) : Tendsto (fun N => gen z N N g / gen z N N w4) (hyperfilter ℕ) (𝓝 (ν g)) := by
    obtain ⟨C, hC⟩ := t
    --> C : ℝ;  hC : ∀ (x y : W), |g x y| ≤ C * w4 x y
    refine tendsto_nhds_limUnder (((isCompact_Icc (a := -C) (b := C)).ultrafilter_le_nhds' (.map _ (hyperfilter ℕ)) ?_).imp fun _ h => h.2)
    --> ⊢ Set.Icc (-C) C ∈ Ultrafilter.map (fun N => gen z N N g / gen z N N w4) (hyperfilter ℕ)
    refine pos.mono fun N p => ⟨(le_div_iff₀ p).2 ?_, (div_le_iff₀ p).2 ?_⟩
    --> N : ℕ;  p : 0 < gen z N N w4  ⊢ -C * gen z N N w4 ≤ gen z N N g
    all_goals
      rw [← gen_mul]
      exact gen_mono _ _ hz.le fun x y => by linarith [abs_le.1 (hC x y)]
  refine ⟨ν, hz, small, ?_, fun a b c tf tg tu tv h => ?_, fun g => by simp only [ν, gen_swap z _ g],
    fun g σ => by simp only [ν, gen_perm], fun {g} t g0 => ?_⟩
  --> ⊢ ν w4 = 1
  · exact tendsto_nhds_unique_of_eventuallyEq (lim (tame_w4 [] [])) tendsto_const_nhds (pos.mono fun N p => div_self p.ne')
  --> f✝ g✝ u✝ v✝ : W → W → ℝ;  a b c : ℝ;  tf : Tame f✝;  tg : Tame g✝;  tu : Tame u✝;  tv : Tame v✝
  --> h : ∀ (x y : W), f✝ x y + a * g✝ x y ≤ b * u✝ x y + c * v✝ x y
  --> ⊢ ν f✝ + a * ν g✝ ≤ b * ν u✝ + c * ν v✝
  · refine le_of_tendsto_of_tendsto ((lim tf).add ((lim tg).const_mul a)) (((lim tu).const_mul b).add ((lim tv).const_mul c))
      (pos.mono fun N p => ?_)
    --> N : ℕ;  p : 0 < gen z N N w4
    --> ⊢ (fun x => gen z x x f✝ / gen z x x w4 + a * (gen z x x g✝ / gen z x x w4)) N ≤ (fun x => b * (gen z x x u✝ / gen z x x w4) + c * (gen z x x v✝ / gen z x x w4)) N
    simp only [← mul_div_assoc, ← add_div, ← gen_mul, ← gen_add]
    --> ⊢ (gen z N N fun x y => f✝ x y + a * g✝ x y) / gen z N N w4 ≤ (gen z N N fun x y => b * u✝ x y + c * v✝ x y) / gen z N N w4
    gcongr
    --> ⊢ (gen z N N fun x y => f✝ x y + a * g✝ x y) ≤ gen z N N fun x y => b * u✝ x y + c * v✝ x y
    exact gen_mono _ _ hz.le h
  --> g : W → W → ℝ;  t : Tame g;  g0 : ∀ (x y : W), 0 ≤ g x y  ⊢ ν g ≤ z * ∑ c, ν fun x y => g x (c :: y)
  · have ⟨C, hC⟩ := t
    --> C : ℝ;  hC : ∀ (x y : W), |g x y| ≤ C * w4 x y
    have hC0 : 0 ≤ C := nonneg_of_mul_nonneg_left ((abs_nonneg _).trans (hC [] [])) (w4_pos ..)
    have tc (c) : Tame fun x y => g x (c :: y) := ⟨C * 4, fun x y => by
      --> c : Fin 3;  x y : W  ⊢ |(fun x y => g x (c :: y)) x y| ≤ C * 4 * w4 x y
      grw [hC, w4, L_right_le, pow_succ', mul_assoc, w4]
      --> ⊢ 1 ≤ 4
      norm_num⟩
    obtain ⟨S, hS⟩ := (summable_geometric_of_lt_one (r := z * 3) (by positivity) (by linarith)).mul_right C
    --> S : ℝ;  hS : HasSum (fun i => (z * 3) ^ i * C) S
    rw [← zero_add (z * _)]
    --> ⊢ ν g ≤ 0 + z * ∑ c, ν fun x y => g x (c :: y)
    refine le_of_tendsto_of_tendsto (lim t) ((big.const_div_atTop S).add
      ((tendsto_finsetSum _ fun c _ => lim (tc c)).const_mul z)) (pos.mono fun N p => ?_)
    --> N : ℕ;  p : 0 < gen z N N w4
    --> ⊢ (fun N => gen z N N g / gen z N N w4) N ≤ (fun x => S / gen z x x w4 + z * ∑ c, (gen z x x fun x y => g x (c :: y)) / gen z x x w4) N
    simp only [← sum_div, ← mul_div_assoc, ← add_div]
    --> ⊢ gen z N N g / gen z N N w4 ≤ (S + z * ∑ i, gen z N N fun x y => g x (i :: y)) / gen z N N w4
    gcongr
    --> ⊢ gen z N N g ≤ S + z * ∑ i, gen z N N fun x y => g x (i :: y)
    grw [gen_le hz.le g0 le_rfl N.le_succ, gen_succ, ← sum_le_hasSum (range N) (fun _ _ => by positivity) hS]
    --> ⊢ ((∑ m ∈ range N, z ^ m * Z m 0 fun x x_1 => g x []) + z * ∑ c, gen z N N fun x y => g x (c :: y)) ≤ ∑ i ∈ range N, (z * 3) ^ i * C + …
    gcongr 2 with m
    --> m : ℕ;  a✝ : m ∈ range N  ⊢ (z ^ m * Z m 0 fun x x_1 => g x []) ≤ (z * 3) ^ m * C
    rw [mul_pow, mul_assoc]
    --> ⊢ (z ^ m * Z m 0 fun x x_1 => g x []) ≤ z ^ m * (3 ^ m * C)
    gcongr
    --> ⊢ (Z m 0 fun x x_1 => g x []) ≤ 3 ^ m * C
    exact (Z_mono _ _ fun x _ => by simpa [w4] using le_of_abs_le (hC x [])).trans (Z_const m 0 C).le

namespace Mean
variable {z : ℝ} {ν : (W → W → ℝ) → ℝ} (M : Mean z ν) (m n : ℕ) (X Y : Arm)
include M

theorem le_mul (a : ℝ) (s : Tame f) (t : Tame g) (h : ∀ x y, f x y ≤ a * g x y) : ν f ≤ a * ν g := by
  simpa using M.lin 0 a 0 s s t t (by simpa)

theorem mono (s : Tame f) (t : Tame g) (h : ∀ x y, f x y ≤ g x y) : ν f ≤ ν g := by
  simpa using M.le_mul 1 s t (by simpa)

theorem one_le : 1 ≤ ν (gain m n X Y) := M.one ▸ M.mono (tame_w4 [] []) (tame_gain ..) (le_gain m n X Y)

theorem flip : ν (gain m n X Y) = ν (gain n m Y X) := by
  rw [← M.swap]
  --> ⊢ (ν fun x y => gain m n X Y y x) = ν (gain n m Y X)
  simp only [gain_swap m n X Y]

theorem submod {k m : ℕ} (h : k ≤ m) (n : ℕ) (X Y : Arm) :
    ν (gain m n X Y) - ν (gain k n X Y) ≤ ν (gain m 0 X .nil) - ν (gain k 0 X .nil) := by
  have := M.lin 1 1 1 (tame_gain m n X Y) (tame_gain k 0 X .nil) (tame_gain k n X Y) (tame_gain m 0 X .nil) fun x y => by
    --> x y : W
    --> ⊢ gain m n X Y x y + 1 * gain k 0 X Arm.nil x y ≤ 1 * gain k n X Y x y + 1 * gain m 0 X Arm.nil x y
    have mo := zpow_right_mono₀ (a := (4 : ℝ)) (by norm_num)
    --> mo : Monotone fun n => 4 ^ n
    simp only [gain, Arm.best, L_comm y x, max_eq_left (X.le_best ..)]
    --> ⊢ 4 ^ max (X.best x y m) (Y.best y x n) + 1 * 4 ^ X.best x y k ≤ 1 * 4 ^ max (X.best x y k) (Y.best y x n) + 1 * 4 ^ X.best x y m
    have := mo (X.best_mono x y h)
    --> this : (fun n => 4 ^ n) (X.best x y k) ≤ (fun n => 4 ^ n) (X.best x y m)
    simp only [mo.map_max] at this ⊢
    --> this : 4 ^ X.best x y k ≤ 4 ^ X.best x y m
    --> ⊢ max (4 ^ X.best x y m) (4 ^ Y.best y x n) + 1 * 4 ^ X.best x y k ≤ 1 * max (4 ^ X.best x y k) (4 ^ Y.best y x n) + 1 * 4 ^ X.best x y m
    grind
  --> this : ν (gain m n X Y) + 1 * ν (gain k 0 X Arm.nil) ≤ 1 * ν (gain k n X Y) + 1 * ν (gain m 0 X Arm.nil)
  linarith

theorem kids : ν (gain m n X Y) ≤ ∑ c, z * 4 ^ (X.carry m c 0).toNat *
    ν (gain m (n + 1) (X.upd m c) (Y.push c (X.carry m c 0))) := by
  grw [M.step (tame_gain ..) fun _ _ => (gain_pos ..).le, mul_sum]
  --> ⊢ (∑ i, z * ν fun x y => gain m n X Y x (i :: y)) ≤ …
  gcongr 1 with c
  --> c : Fin 3;  a✝ : c ∈ univ  ⊢ (z * ν fun x y => gain m n X Y x (c :: y)) ≤ …
  rw [mul_assoc]
  --> ⊢ … ≤ z * (4 ^ (X.carry m c 0).toNat * …)
  refine mul_le_mul_of_nonneg_left (M.le_mul _ ?_ (tame_gain ..) fun x y => (gain_cons ..).le) M.pos.le
  --> ⊢ Tame fun x y => gain m n X Y x (c :: y)
  simp only [gain_cons]
  --> ⊢ Tame fun x y => 4 ^ (X.carry m c 0).toNat * gain m (n + 1) (X.upd m c) (Y.push c (X.carry m c 0)) x y
  exact (tame_gain ..).mul _

end Mean
end A

end
end

section -- U.Cert



/-! Soundness of the certificate behind the a priori bound.

A node fixes the first letters of two words, and a grid point that is alive if it beats some rivals by given margins.
Its value bounds the mean weight of the alive point, when any further letters `w` of the first word are also fixed,
relative to a product of prices. Values and prices depend on the next few letters. -/
noncomputable section
namespace A
open Real
open Numerics hiding upd

def sem (X Y : W) (s t : ℕ) : ℕ := L (X.drop s) (Y.drop t)

def Under (X Y : W) (i s t m : ℕ) : Prop := m = 0 ∨ sem X Y s t + m ≤ sem X Y (alive i 0) (alive i 1) + 16

open Classical in
def ev (i : ℕ) (X Y : W) : ℝ := if ∀ s t, Under X Y i s t (rival i s t) then 4 ^ sem X Y (alive i 0) (alive i 1) else 0

def chr (i e a t : ℕ) : Fin 3 := ⟨letter i e a t, Nat.mod_lt _ (by norm_num)⟩

def pre (i e a : ℕ) : W := (List.range (known i e a)).map (chr i e a)

def fv (i e : ℕ) (w x y : W) : ℝ := ev i (pre i e 0 ++ (w ++ x)) (pre i e 1 ++ y)

theorem sem_le (X Y : W) {s t u v : ℕ} (k : ℕ) (h : u ≤ s + k) (g : v ≤ t + k) : sem X Y s t ≤ sem X Y u v + k := by
  grw [sem, L_drop k, List.drop_drop, List.drop_drop]
  --> ⊢ L (List.drop (s + k) X) (List.drop (t + k) Y) + k ≤ sem X Y u v + k
  exact Nat.add_le_add_right (L_mono (List.drop_sublist_drop_left _ h) (List.drop_sublist_drop_left _ g)) _

theorem ev_nonneg (i : ℕ) (X Y : W) : 0 ≤ ev i X Y := by unfold ev; /-> ⊢ 0 ≤ if ∀ (s t : ℕ), Under X Y i s t (rival i s t) then 4 ^ sem X Y (alive i 0) (alive i 1) else 0 -/ positivity

theorem ev_le (i : ℕ) (X Y : W) : ev i X Y ≤ w4 X Y := by
  unfold ev
  --> ⊢ (if ∀ (s t : ℕ), Under X Y i s t (rival i s t) then 4 ^ sem X Y (alive i 0) (alive i 1) else 0) ≤ w4 X Y
  split
  --> h✝ : ∀ (s t : ℕ), Under X Y i s t (rival i s t)  ⊢ 4 ^ sem X Y (alive i 0) (alive i 1) ≤ w4 X Y
  exacts [pow_le_pow_right₀ (by norm_num) (L_mono (List.drop_sublist ..) (List.drop_sublist ..)), (w4_pos ..).le]

theorem tame_fv (i e : ℕ) (w : W) : Tame (fv i e w) :=
  .of_le (pre i e 0 ++ w) (pre i e 1) (fun _ _ => ev_nonneg ..) fun _ _ => by rw [List.append_assoc]; /-> ⊢ fv i e w x✝¹ x✝ ≤ w4 (pre i e 0 ++ (w ++ x✝¹)) (pre i e 1 ++ x✝) -/ apply ev_le

theorem drop_pre {i e a t : ℕ} (h : t < known i e a) (x : W) :
    (pre i e a ++ x).drop t = chr i e a t :: (pre i e a ++ x).drop (t + 1) := by
  rw [List.drop_eq_getElem_cons (by simp [pre]; omega), List.getElem_append_left (by simpa [pre])]
  --> ⊢ (pre i e a)[t] :: List.drop (t + 1) (pre i e a ++ x) = chr i e a t :: List.drop (t + 1) (pre i e a ++ x)
  simp [pre]

theorem imp_sound {i e : ℕ} {x y X Y : W} (hX : X = pre i e 0 ++ x) (hY : Y = pre i e 1 ++ y)
    (h : ∀ s t, Under X Y i s t (given i e s t)) (s t : ℕ) : Under X Y i s t (edge.imp i e s t) := by
  rw [edge.imp]
  --> ⊢ Under X Y i s t (max (max (given i e s t) (max (if s = 0 then 0 else edge.imp i e (s - 1) t) (if t = 0 then 0 else edge.imp i e s (t - 1)))) (if s = 0 ∨ t = 0 ∨ known i e 0 < s ∨ known i e 1 < t ∨ letter i e 0 (s - 1) ≠ letter i e 1 (t - 1) then 0 else min (edge.imp i e (s - 1) (t - 1) + 1) (2 * edge.imp i e (s - 1) (t - 1))))
  refine max_rec' _ (max_rec' _ (h s t) (max_rec' _ ?_ ?_)) ?_ <;> split_ifs with k <;> try exact .inl rfl
  --> k : ¬s = 0  ⊢ Under X Y i s t (edge.imp i e (s - 1) t)
  · have a := imp_sound hX hY h (s - 1) t
    --> a : Under X Y i (s - 1) t (edge.imp i e (s - 1) t)
    have : sem X Y s t ≤ sem X Y (s - 1) t := sem_le X Y 0 (by omega) le_rfl
    unfold Under at a ⊢
    --> a : edge.imp i e (s - 1) t = 0 ∨ sem X Y (s - 1) t + edge.imp i e (s - 1) t ≤ sem X Y (alive i 0) (alive i 1) + 16
    --> ⊢ edge.imp i e (s - 1) t = 0 ∨ sem X Y s t + edge.imp i e (s - 1) t ≤ sem X Y (alive i 0) (alive i 1) + 16
    omega
  --> k : ¬t = 0  ⊢ Under X Y i s t (edge.imp i e s (t - 1))
  · have a := imp_sound hX hY h s (t - 1)
    --> a : Under X Y i s (t - 1) (edge.imp i e s (t - 1))
    have : sem X Y s t ≤ sem X Y s (t - 1) := sem_le X Y 0 le_rfl (by omega)
    unfold Under at a ⊢
    --> a : edge.imp i e s (t - 1) = 0 ∨ sem X Y s (t - 1) + edge.imp i e s (t - 1) ≤ sem X Y (alive i 0) (alive i 1) + 16
    --> ⊢ edge.imp i e s (t - 1) = 0 ∨ sem X Y s t + edge.imp i e s (t - 1) ≤ sem X Y (alive i 0) (alive i 1) + 16
    omega
  --> k : ¬(s = 0 ∨ t = 0 ∨ known i e 0 < s ∨ known i e 1 < t ∨ letter i e 0 (s - 1) ≠ letter i e 1 (t - 1))
  --> ⊢ Under X Y i s t (min (edge.imp i e (s - 1) (t - 1) + 1) (2 * edge.imp i e (s - 1) (t - 1)))
  · have a := imp_sound hX hY h (s - 1) (t - 1)
    --> a : Under X Y i (s - 1) (t - 1) (edge.imp i e (s - 1) (t - 1))
    have : sem X Y (s - 1) (t - 1) = sem X Y s t + 1 := by
      rw [sem, hX, hY, drop_pre (t := s - 1) (by omega), drop_pre (t := t - 1) (by omega), Nat.sub_add_cancel (by omega),
        Nat.sub_add_cancel (by omega), show chr i e 0 (s - 1) = chr i e 1 (t - 1) from Fin.mk_eq_mk.2 (by omega), L_same, sem]
    unfold Under at a ⊢
    --> a : edge.imp i e (s - 1) (t - 1) = 0 ∨ sem X Y (s - 1) (t - 1) + edge.imp i e (s - 1) (t - 1) ≤ sem X Y (alive i 0) (alive i 1) + 16
    --> ⊢ min (edge.imp i e (s - 1) (t - 1) + 1) (2 * edge.imp i e (s - 1) (t - 1)) = 0 ∨ sem X Y s t + min (edge.imp i e (s - 1) (t - 1) + 1) (2 * edge.imp i e (s - 1) (t - 1)) ≤ sem X Y (alive i 0) (alive i 1) + 16
    omega
termination_by s + t

def affine (p : ℕ) : Equiv.Perm (Fin 3) :=
  .ofBijective (fun c => ⟨(c * (p % 2 + 1) + p / 2) % 3, by omega⟩) (Finite.injective_iff_bijective.1 fun a b h => by
    --> ⊢ a = b
    rcases p.mod_two_eq_zero_or_one with e | e <;> rw [Fin.mk_eq_mk, e] at h <;> omega)

/-- The case distinction made at a node of kind 2. -/
def Later (i : ℕ) (X Y : W) : Prop := sem X Y (alive i 0) (alive i 1) ≤ sem X Y (goto i 1 0) (goto i 1 1) + rise i 1

theorem edge_sound {i e : ℕ} (h : edge i e = 1) (w x y : W) {X Y : W} (hX : X = pre i e 0 ++ (w ++ x)) (hY : Y = pre i e 1 ++ y)
    (b : kind i = 2 → (e = 0 → ¬Later i X Y) ∧ (e = 1 → Later i X Y)) :
    fv i e w x y ≤ weight i e * fv (child i e) 3 (w.map (affine (perm i e))) (x.map (affine (perm i e))) (y.map (affine (perm i e))) := by
  rw [fv, ← hX, ← hY, ev]
  --> ⊢ (if ∀ (s t : ℕ), Under X Y i s t (rival i s t) then 4 ^ sem X Y (alive i 0) (alive i 1) else 0) ≤ …
  split_ifs with sat
  swap
  --> sat : ¬∀ (s t : ℕ), Under X Y i s t (rival i s t)
  --> ⊢ 0 ≤ ↑(weight i e) * fv (child i e) 3 (List.map (⇑(affine (perm i e))) w) (List.map (⇑(affine (perm i e))) x) (List.map (⇑(affine (perm i e))) y)
  · exact mul_nonneg (by positivity) (ev_nonneg ..)
  --> sat : ∀ (s t : ℕ), Under X Y i s t (rival i s t)  ⊢ 4 ^ sem X Y (alive i 0) (alive i 1) ≤ …
  unfold Later at b
  --> b : kind i = 2 → (e = 0 → ¬sem X Y (alive i 0) (alive i 1) ≤ sem X Y (goto i 1 0) (goto i 1 1) + rise i 1) ∧ (e = 1 → sem X Y (alive i 0) (alive i 1) ≤ sem X Y (goto i 1 0) (goto i 1 1) + rise i 1)
  have im := imp_sound hX hY fun s t => by
    --> s t : ℕ  ⊢ Under X Y i s t (given i e s t)
    refine max_rec' _ (max_rec' _ (sat s t) ?_) ?_ <;> split_ifs with k <;> try exact .inl rfl
    --> k : s = alive i 0 ∧ t = alive i 1  ⊢ Under X Y i s t 16
    · exact .inr (by rw [k.1, k.2])
    --> k : kind i = 2 ∧ e = 0 ∧ s = goto i 1 0 ∧ t = goto i 1 1  ⊢ Under X Y i s t (17 + rise i 1)
    · exact .inr (by rw [k.2.2.1, k.2.2.2]; /-> ⊢ sem X Y (goto i 1 0) (goto i 1 1) + (17 + rise i 1) ≤ sem X Y (alive i 0) (alive i 1) + 16 -/ omega)
  --> im : ∀ (s t : ℕ), Under X Y i s t (edge.imp i e s t)
  simp only [edge, ite_eq_left_iff, zero_ne_one, imp_false, not_not] at h
  obtain ⟨h1, h2⟩ := h
  --> h1 : goto i e 0 ≤ alive i 0 + rise i e ∧ goto i e 1 ≤ alive i 1 + rise i e ∨ kind i = 2 ∧ e = 1 ∨ alive i 0 < known i e 0 ∧ alive i 1 < known i e 1 ∧ letter i e 0 (alive i 0) ≠ letter i e 1 (alive i 1) ∧ (16 < edge.imp i e (alive i 0 + 1) (alive i 1) ∧ goto i e 0 = alive i 0 ∧ goto i e 1 = alive i 1 + 1 ∨ 16 < edge.imp i e (alive i 0) (alive i 1 + 1) ∧ goto i e 0 = alive i 0 + 1 ∧ goto i e 1 = alive i 1)
  unfold Under at im
  --> im : ∀ (s t : ℕ), edge.imp i e s t = 0 ∨ sem X Y s t + edge.imp i e s t ≤ sem X Y (alive i 0) (alive i 1) + 16
  have adv : sem X Y (alive i 0) (alive i 1) ≤ sem X Y (goto i e 0) (goto i e 1) + rise i e := by
    clear h2
    rcases h1 with h | h | ⟨p, q, n, h⟩
    --> h : goto i e 0 ≤ alive i 0 + rise i e ∧ goto i e 1 ≤ alive i 1 + rise i e
    · exact sem_le _ _ _ h.1 h.2
    --> h : kind i = 2 ∧ e = 1
    · simpa only [h.2] using (b h.1).2 h.2
    --> p : alive i 0 < known i e 0;  q : alive i 1 < known i e 1
    --> n : letter i e 0 (alive i 0) ≠ letter i e 1 (alive i 1)
    --> h : 16 < edge.imp i e (alive i 0 + 1) (alive i 1) ∧ goto i e 0 = alive i 0 ∧ goto i e 1 = alive i 1 + 1 ∨ 16 < edge.imp i e (alive i 0) (alive i 1 + 1) ∧ goto i e 0 = alive i 0 + 1 ∧ goto i e 1 = alive i 1
    have := L_ne (show chr i e 0 _ ≠ chr i e 1 _ from Fin.ne_of_val_ne n) (X.drop (alive i 0 + 1)) (Y.drop (alive i 1 + 1))
    --> this : L (chr i e 0 (alive i 0) :: List.drop (alive i 0 + 1) X) (chr i e 1 (alive i 1) :: List.drop (alive i 1 + 1) Y) = max (L (List.drop (alive i 0 + 1) X) (chr i e 1 (alive i 1) :: List.drop (alive i 1 + 1) Y)) (L (chr i e 0 (alive i 0) :: List.drop (alive i 0 + 1) X) (List.drop (alive i 1 + 1) Y))
    rw [hX, hY, ← drop_pre p, ← drop_pre q, ← hX, ← hY, ← sem, ← sem, ← sem] at this
    --> this : sem X Y (alive i 0) (alive i 1) = max (sem X Y (alive i 0 + 1) (alive i 1)) (sem X Y (alive i 0) (alive i 1 + 1))
    have := im (alive i 0 + 1) (alive i 1)
    --> this : edge.imp i e (alive i 0 + 1) (alive i 1) = 0 ∨ sem X Y (alive i 0 + 1) (alive i 1) + edge.imp i e (alive i 0 + 1) (alive i 1) ≤ sem X Y (alive i 0) (alive i 1) + 16
    have := im (alive i 0) (alive i 1 + 1)
    --> this : edge.imp i e (alive i 0) (alive i 1 + 1) = 0 ∨ sem X Y (alive i 0) (alive i 1 + 1) + edge.imp i e (alive i 0) (alive i 1 + 1) ≤ …
    rcases h with ⟨_, u, v⟩ | ⟨_, u, v⟩ <;> rw [u, v] <;> omega
  clear h1 b
  split_ifs at h2 with d
  --> d : dead i e = 1;  h2 : 16 + rise i e < edge.imp i e (goto i e 0) (goto i e 1)
  · have := im (goto i e 0) (goto i e 1)
    --> this : edge.imp i e (goto i e 0) (goto i e 1) = 0 ∨ sem X Y (goto i e 0) (goto i e 1) + edge.imp i e (goto i e 0) (goto i e 1) ≤ sem X Y (alive i 0) (alive i 1) + 16
    omega
  --> d : ¬dead i e = 1
  --> h2 : (∀ a < 2, goto i e a = shift i e a + alive (child i e) a ∧ known i e a = shift i e a + known (child i e) 3 a ∧ ∀ t < known (child i e) 3 a, letter (child i e) 3 a t = (letter i e a (shift i e a + t) * (perm i e % 2 + 1) + perm i e / 2) % 3) ∧ ∀ s < box (child i e) 0, ∀ t < box (child i e) 1, con (child i e) s t = 0 ∨ con (child i e) s t + rise i e ≤ edge.imp i e (shift i e 0 + s) (shift i e 1 + t)
  have dr (a) (ha : a < 2) (x : W) (s) : (pre (child i e) 3 a ++ x.map (affine (perm i e))).drop s =
      ((pre i e a ++ x).drop (shift i e a + s)).map (affine (perm i e)) := by
    obtain ⟨-, k, l⟩ := h2.1 a ha
    --> k : known i e a = shift i e a + known (child i e) 3 a
    --> l : ∀ t < known (child i e) 3 a, letter (child i e) 3 a t = (letter i e a (shift i e a + t) * (perm i e % 2 + 1) + perm i e / 2) % 3
    rw [← List.drop_drop, List.map_drop, pre, pre, k, List.range_add, List.map_append, List.append_assoc,
      List.drop_left' (i := shift i e a) (by simp), List.map_append, List.map_map, List.map_map]
    --> ⊢ List.drop s (List.map (chr (child i e) 3 a) (List.range (known (child i e) 3 a)) ++ List.map (⇑(affine (perm i e))) x) = List.drop s (List.map ((⇑(affine (perm i e)) ∘ chr i e a) ∘ fun x => shift i e a + x) (List.range (known (child i e) 3 a)) ++ List.map (⇑(affine (perm i e))) x)
    congr 2
    --> ⊢ List.map (chr (child i e) 3 a) (List.range (known (child i e) 3 a)) = List.map ((⇑(affine (perm i e)) ∘ chr i e a) ∘ fun x => shift i e a + x) (List.range (known (child i e) 3 a))
    exact List.map_congr_left fun t ht => Fin.ext (l t (List.mem_range.1 ht))
  subst hX hY
  --> sat : ∀ (s t : ℕ), Under (pre i e 0 ++ (w ++ x)) (pre i e 1 ++ y) i s t (rival i s t)
  --> im : ∀ (s t : ℕ), edge.imp i e s t = 0 ∨ sem (pre i e 0 ++ (w ++ x)) (pre i e 1 ++ y) s t + edge.imp i e s t ≤ sem (pre i e 0 ++ (w ++ x)) (pre i e 1 ++ y) (alive i 0) (alive i 1) + 16
  --> adv : sem (pre i e 0 ++ (w ++ x)) (pre i e 1 ++ y) (alive i 0) (alive i 1) ≤ sem (pre i e 0 ++ (w ++ x)) (pre i e 1 ++ y) (goto i e 0) (goto i e 1) + rise i e
  --> ⊢ 4 ^ sem (pre i e 0 ++ (w ++ x)) (pre i e 1 ++ y) (alive i 0) (alive i 1) ≤ …
  unfold sem at adv im
  --> im : ∀ (s t : ℕ), edge.imp i e s t = 0 ∨ L (List.drop s (pre i e 0 ++ (w ++ x))) (List.drop t (pre i e 1 ++ y)) + edge.imp i e s t ≤ L (List.drop (alive i 0) (pre i e 0 ++ (w ++ x))) (List.drop (alive i 1) (pre i e 1 ++ y)) + 16
  --> adv : L (List.drop (alive i 0) (pre i e 0 ++ (w ++ x))) (List.drop (alive i 1) (pre i e 1 ++ y)) ≤ L (List.drop (goto i e 0) (pre i e 0 ++ (w ++ x))) (List.drop (goto i e 1) (pre i e 1 ++ y)) + rise i e
  rw [weight, if_neg d, fv, ev, if_pos, Nat.cast_pow, Nat.cast_ofNat, ← pow_add]
  --> ⊢ … ≤ 4 ^ (rise i e + sem (pre (child i e) 3 0 ++ (List.map (⇑(affine (perm i e))) w ++ List.map (⇑(affine (perm i e))) x)) (pre (child i e) 3 1 ++ List.map (⇑(affine (perm i e))) y) (alive (child i e) 0) (alive (child i e) 1))
  all_goals simp only [Under, sem, ← List.map_append, dr 0 two_pos, dr 1 one_lt_two, L_map,
    ← (h2.1 0 two_pos).1, ← (h2.1 1 one_lt_two).1]
  --> ⊢ 4 ^ L (List.drop (alive i 0) (pre i e 0 ++ (w ++ x))) (List.drop (alive i 1) (pre i e 1 ++ y)) ≤ 4 ^ (rise i e + L (List.drop (goto i e 0) (pre i e 0 ++ (w ++ x))) (List.drop (goto i e 1) (pre i e 1 ++ y)))
  · exact pow_le_pow_right₀ (by norm_num) (by omega)
  --> ⊢ ∀ (s t : ℕ), rival (child i e) s t = 0 ∨ L (List.drop (shift i e 0 + s) (pre i e 0 ++ (w ++ x))) (List.drop (shift i e 1 + t) (pre i e 1 ++ y)) + rival (child i e) s t ≤ L (List.drop (goto i e 0) (pre i e 0 ++ (w ++ x))) (List.drop (goto i e 1) (pre i e 1 ++ y)) + 16
  intro s t
  --> s t : ℕ
  unfold rival
  --> ⊢ (if s < box (child i e) 0 ∧ t < box (child i e) 1 then con (child i e) s t else 0) = 0 ∨ (… + if s < box (child i e) 0 ∧ t < box (child i e) 1 then con (child i e) s t else 0) ≤ …
  split_ifs with k
  --> k : s < box (child i e) 0 ∧ t < box (child i e) 1
  --> ⊢ con (child i e) s t = 0 ∨ … + con (child i e) s t ≤ …
  · have := h2.2 s k.1 t k.2
    --> this : con (child i e) s t = 0 ∨ con (child i e) s t + rise i e ≤ edge.imp i e (shift i e 0 + s) (shift i e 1 + t)
    have := im (shift i e 0 + s) (shift i e 1 + t)
    --> this : … = 0 ∨ L (List.drop (shift i e 0 + s) (pre i e 0 ++ (w ++ x))) (List.drop (shift i e 1 + t) (pre i e 1 ++ y)) + edge.imp i e (shift i e 0 + s) (shift i e 1 + t) ≤ L (List.drop (alive i 0) (pre i e 0 ++ (w ++ x))) (List.drop (alive i 1) (pre i e 1 ++ y)) + 16
    clear h2
    omega
  --> k : ¬(s < box (child i e) 0 ∧ t < box (child i e) 1)  ⊢ 0 = 0 ∨ … + 0 ≤ …
  · exact .inl rfl

theorem pre_eq (i a : ℕ) (c : Fin 3) : pre i c a = pre i 3 a ++ if kind i = a then [c] else [] := by
  simp only [pre, known, c.2, true_and, lt_irrefl, false_and, if_false, add_zero, List.range_add, List.map_append]
  --> ⊢ List.map (chr i (↑c) a) (List.range (ln i a)) ++ List.map (chr i (↑c) a) (List.map (fun x => ln i a + x) (List.range (if kind i = a then 1 else 0))) = List.map (chr i 3 a) (List.range (ln i a)) ++ if kind i = a then [c] else []
  congr 1
  --> ⊢ List.map (chr i (↑c) a) (List.range (ln i a)) = List.map (chr i 3 a) (List.range (ln i a))
  · simp +contextual [chr, letter]
  --> ⊢ … = if kind i = a then [c] else []
  · split <;> simp [chr, letter, Nat.mod_eq_of_lt c.2]

def code : ℕ → W → ℕ
  | k + 1, c :: w => c + 1 + 3 * code k w
  | _, _ => 0

theorem code_lt (w : W) : code 4 w < 121 := by
  have (k : ℕ) (w) : 2 * code k w + 3 ≤ 3 * 3 ^ k := by
    fun_induction code
    --> c✝ : Fin 3;  w✝ : List (Fin 3);  ih1✝ : 2 * code k✝ w✝ + 3 ≤ 3 * 3 ^ k✝
    --> ⊢ 2 * (↑c✝ + 1 + 3 * code k✝ w✝) + 3 ≤ 3 * 3 ^ k✝.succ
    · rw [pow_succ]; /-> ⊢ 2 * (↑c✝ + 1 + 3 * code k✝ w✝) + 3 ≤ 3 * (3 ^ k✝ * 3) -/ omega
    --> x✝ : ∀ (k : ℕ) (c : Fin 3) (w : List (Fin 3)), t✝ = k.succ → x✝¹ = c :: w → False
    --> ⊢ 2 * 0 + 3 ≤ 3 * 3 ^ t✝
    · exact Nat.le_mul_of_pos_right _ (by positivity)
  have := this 4 w
  --> this : 2 * code 4 w + 3 ≤ 3 * 3 ^ 4
  omega

theorem tr_code {k n : ℕ} (h : k ≤ n) (p : ℕ) (w : W) : tr k p (code n w) = code k (w.map (affine p)) := by
  rw [tr]
  --> ⊢ (if k = 0 ∨ code n w = 0 then 0 else ((code n w - 1) % 3 * (p % 2 + 1) + p / 2) % 3 + 1 + 3 * tr (k - 1) p ((code n w - 1) / 3)) = code k (List.map (⇑(affine p)) w)
  match k, n, w with
  | 0, _, _ | _ + 1, _, [] => simp [code]
  | k + 1, n + 1, c :: w =>
    --> c : Fin 3;  w : List (Fin 3);  h : k + 1 ≤ n + 1
    --> ⊢ (if k + 1 = 0 ∨ code (n + 1) (c :: w) = 0 then 0 else ((code (n + 1) (c :: w) - 1) % 3 * (p % 2 + 1) + p / 2) % 3 + 1 + 3 * tr (k + 1 - 1) p ((code (n + 1) (c :: w) - 1) / 3)) = code (k + 1) (List.map (⇑(affine p)) (c :: w))
    rw [List.map, code, code, if_neg (by omega), ← tr_code (show k ≤ n by omega), show (c + 1 + 3 * code n w - 1) % 3 = c by omega,
      show (c + 1 + 3 * code n w - 1) / 3 = code n w by omega]
    --> ⊢ (↑c * (p % 2 + 1) + p / 2) % 3 + 1 + 3 * tr (k + 1 - 1) p (code n w) = ↑((affine p) c) + 1 + 3 * tr k p (code n w)
    rfl

theorem map_id (w : W) : w.map (affine 0) = w := List.map_id'' (fun c => by fin_cases c <;> rfl) w

def price : W → ℝ
  | [] => 1
  | c :: w => rho (code 4 (c :: w)) / 10000 * price w

theorem one_le_price (f : Facts) (w : W) : 1 ≤ price w := by
  fun_induction price with
  --> ⊢ 1 ≤ 1
  | case1 => rfl
  --> c : Fin 3;  w : List (Fin 3);  ih : 1 ≤ price w  ⊢ 1 ≤ ↑(rho (code 4 (c :: w))) / 10000 * price w
  | case2 c w ih => grw [← ih, ← (f.1.2 _ (code_lt _)).1]; /-> ⊢ 1 ≤ ↑10000 / 10000 * 1 -/ norm_num

theorem price_map (f : Facts) {p : ℕ} (h : p < 6) (w : W) : price (w.map (affine p)) = price w := by
  induction w with
  --> ⊢ price (List.map ⇑(affine p) []) = price []
  | nil => rfl
  --> c : Fin 3;  w : List (Fin 3);  ih : price (List.map (⇑(affine p)) w) = price w
  --> ⊢ price (List.map (⇑(affine p)) (c :: w)) = price (c :: w)
  | cons c w ih => rw [price, ← (f.1.2 _ (code_lt _)).2.2.2 p h, tr_code le_rfl, ← ih]; /-> ⊢ … = ↑(rho (code 4 (List.map (⇑(affine p)) (c :: w)))) / 10000 * price (List.map (⇑(affine p)) w) -/ rfl

variable {z : ℝ} {ν : (W → W → ℝ) → ℝ} (M : Mean z ν)
include M

theorem terminal {i : ℕ} (h0 : ln i 0 = 0) (a0 : alive i 0 = 0) (h1 : ln i 1 = 1) (a1 : alive i 1 = 1) (r : 16 ≤ rival i 0 0) :
    ν (fv i 3 []) ≤ 0.7789 := by
  have a := M.lin (f := fun x y => w4 x (chr i 3 1 0 :: y)) (u := w4) (v := w4) 3 4 0 (tame_w4 [] [_]) (tame_fv i 3 [])
    (tame_w4 [] []) (tame_w4 [] []) fun x y => by
    --> x y : W  ⊢ w4 x (chr i 3 1 0 :: y) + 3 * fv i 3 [] x y ≤ 4 * w4 x y + 0 * w4 x y
    have := L_right_le (chr i 3 1 0) x y
    --> this : L x (chr i 3 1 0 :: y) ≤ L x y + 1
    rw [show fv i 3 [] x y = ev i x (chr i 3 1 0 :: y) by simp [fv, pre, known, h0, h1], ev, w4, w4]
    --> ⊢ (4 ^ L x (chr i 3 1 0 :: y) + 3 * if ∀ (s t : ℕ), Under x (chr i 3 1 0 :: y) i s t (rival i s t) then 4 ^ sem x (chr i 3 1 0 :: y) (alive i 0) (alive i 1) else 0) ≤ 4 * 4 ^ L x y + 0 * 4 ^ L x y
    split_ifs with s
    --> s : ∀ (s t : ℕ), Under x (chr i 3 1 0 :: y) i s t (rival i s t)
    --> ⊢ 4 ^ L x (chr i 3 1 0 :: y) + 3 * … ≤ 4 * 4 ^ L x y + 0 * 4 ^ L x y
    · specialize s 0 0
      --> s : Under x (chr i 3 1 0 :: y) i 0 0 (rival i 0 0)
      simp only [Under, sem, a0, a1, List.drop] at s ⊢
      --> s : rival i 0 0 = 0 ∨ L x (chr i 3 1 0 :: y) + rival i 0 0 ≤ L x y + 16
      --> ⊢ 4 ^ L x (chr i 3 1 0 :: y) + 3 * 4 ^ L x y ≤ 4 * 4 ^ L x y + 0 * 4 ^ L x y
      linarith [pow_le_pow_right₀ (a := (4 : ℝ)) (by norm_num) (show L x (chr i 3 1 0 :: y) ≤ L x y by omega)]
    --> s : ¬∀ (s t : ℕ), Under x (chr i 3 1 0 :: y) i s t (rival i s t)
    --> ⊢ 4 ^ L x (chr i 3 1 0 :: y) + 3 * 0 ≤ 4 * 4 ^ L x y + 0 * 4 ^ L x y
    · linear_combination pow_le_pow_right₀ (a := (4 : ℝ)) (by norm_num) this
  --> a : (ν fun x y => w4 x (chr i 3 1 0 :: y)) + 3 * ν (fv i 3 []) ≤ 4 * ν w4 + 0 * ν w4
  have b (c d : Fin 3) : ν (fun x y => w4 x (c :: y)) = ν fun x y => w4 x (d :: y) := by
    rw [← M.perm _ (.swap c d)]
    --> ⊢ (ν fun x y => w4 (List.map (⇑(Equiv.swap c d)) x) (c :: List.map (⇑(Equiv.swap c d)) y)) = ν fun x y => w4 x (d :: y)
    simp [w4, ← L_map (.swap c d) _ (d :: _)]
  have c := M.step (g := w4) (tame_w4 [] []) fun _ _ => (w4_pos ..).le
  --> c : ν w4 ≤ z * ∑ c, ν fun x y => w4 x (c :: y)
  simp only [b _ (chr i 3 1 0), Fin.sum_univ_three, M.one] at a c
  --> a : (ν fun x y => w4 x (chr i 3 1 0 :: y)) + 3 * ν (fv i 3 []) ≤ 4 * 1 + 0 * 1
  --> c : 1 ≤ z * (((ν fun x y => w4 x (chr i 3 1 0 :: y)) + ν fun x y => w4 x (chr i 3 1 0 :: y)) + ν fun x y => w4 x (chr i 3 1 0 :: y))
  nlinarith [M.pos, M.small]

theorem improve (f : Facts) {l : ℕ} {C D : ℝ} (hD : 1 ≤ D) (hC : 0 ≤ C) (hCD : 0.2004 * C ≤ 0.20041 * D)
    (ih : ∀ k < l, ∀ i < nodes, ∀ w, w.length = k → ν (fv i 3 w) ≤ 1 * (price w / 1048576) * FF (code 4 w) i)
    (old : ∀ i < nodes, ∀ w, w.length = l → ν (fv i 3 w) ≤ C * (price w / 1048576) * FF (code 4 w) i) :
    ∀ i < nodes, ∀ w, w.length = l → ν (fv i 3 w) ≤ D * (price w / 1048576) * FF (code 4 w) i := by
  intro i
  --> i : ℕ
  --> ⊢ i < nodes → ∀ (w : W), List.length w = l → ν (fv i 3 w) ≤ D * (price w / 1048576) * ↑(FF (code 4 w) i)
  induction i using Nat.strong_induction_on with | _ i new
  --> new : ∀ m < i, m < nodes → ∀ (w : W), List.length w = l → ν (fv m 3 w) ≤ D * (price w / 1048576) * ↑(FF (code 4 w) m)
  intro hi w hw
  --> hi : i < nodes;  w : W;  hw : List.length w = l
  choose lt pm ed using f.2.1 i hi
  --> lt : ∀ e < 4, child i e < nodes;  pm : ∀ e < 4, perm i e < 6;  ed : ∀ e < 4, edge i e = 1
  have hz := M.pos
  --> hz : 0 < z
  have hp := one_le_price f w
  --> hp : 1 ≤ price w
  have via (e) (he : e < 4) (k : kind i = 2 → e = 3) {w : W} {l : ℕ} (hw : w.length = l) (n) (hn : 3 ≤ n) {a : ℝ}
      (h : child i e < nodes → ∀ w, w.length = l → ν (fv (child i e) 3 w) ≤ a * (price w / 1048576) * FF (code 4 w) (child i e)) :
      ν (fv i e w) ≤ a * (price w / 1048576) * worth (code n w) i e := by
    grw [M.le_mul _ (tame_fv ..) ((tame_fv ..).perm _) fun x y => edge_sound (ed e he) w x y rfl rfl fun h => by simp [k h],
      M.perm, h (lt e he) _ (by simpa), worth, Nat.cast_mul, mul_left_comm, price_map f (pm e he), FF, tr_code hn,
      tr_code (by decide), map_id]
  have sum (k : kind i ≠ 2) (h : 20041 * three (code 4 w) i ≤ 100000 * FF (code 4 w) i) :
      z * ∑ c : Fin 3, ν (fv i c w) ≤ D * (price w / 1048576) * FF (code 4 w) i := by
    have : 0.20041 * (three (code 4 w) i : ℝ) ≤ FF (code 4 w) i := by rify at h; /-> h : 20041 * ↑(three (code 4 w) i) ≤ 100000 * ↑(FF (code 4 w) i) -/ linarith
    grw [Finset.sum_le_sum fun (c : Fin 3) _ => via c (by omega) (by omega) hw 4 (by omega) (old _), M.small, ← this,
      ← Finset.mul_sum, ← mul_assoc, ← mul_assoc, hCD]
    --> ⊢ 0.20041 * D * (price w / 1048576) * ∑ i_1, ↑(worth (code 4 w) i ↑i_1) ≤ D * (price w / 1048576) * (0.20041 * ↑(three (code 4 w) i))
    apply le_of_eq
    --> ⊢ 0.20041 * D * (price w / 1048576) * ∑ i_1, ↑(worth (code 4 w) i ↑i_1) = D * (price w / 1048576) * (0.20041 * ↑(three (code 4 w) i))
    simp [Fin.sum_univ_three, three]
    --> ⊢ 0.20041 * D * (price w / 1048576) * (↑(worth (code 4 w) i 0) + ↑(worth (code 4 w) i 1) + ↑(worth (code 4 w) i 2)) = D * (price w / 1048576) * (0.20041 * (↑(worth (code 4 w) i 0) + ↑(worth (code 4 w) i 1) + ↑(worth (code 4 w) i 2)))
    ring
  rcases f.2.2.1.1 i hi _ (code_lt w) with ⟨a, b⟩ | ⟨k, a, b, c⟩ | ⟨k | ⟨k, n⟩, h⟩ | ⟨k, n, h⟩ | ⟨n, h0, a0, h⟩
  --> a : child i 3 < i;  b : worth (code 4 w) i 3 ≤ FF (code 4 w) i
  · grw [via 3 (by omega) (by simp) hw 4 (by omega) (new _ a), b]
  --> k : kind i = 2;  a : child i 0 < i;  b : child i 1 < i
  --> c : worth (code 4 w) i 0 + worth (code 4 w) i 1 ≤ FF (code 4 w) i
  · have := M.lin 0 (weight i 0) (weight i 1) (tame_fv i 3 w) (tame_fv i 3 w)
      ((tame_fv (child i 0) 3 (w.map (affine (perm i 0)))).perm (affine (perm i 0)))
      ((tame_fv (child i 1) 3 (w.map (affine (perm i 1)))).perm (affine (perm i 1))) fun x y => by
      --> x y : W
      --> ⊢ fv i 3 w x y + 0 * fv i 3 w x y ≤ ↑(weight i 0) * fv (child i 0) 3 (List.map (⇑(affine (perm i 0))) w) (List.map (⇑(affine (perm i 0))) x) (List.map (⇑(affine (perm i 0))) y) + ↑(weight i 1) * fv (child i 1) 3 (List.map (⇑(affine (perm i 1))) w) (List.map (⇑(affine (perm i 1))) x) (List.map (⇑(affine (perm i 1))) y)
      have (c : Fin 3) := edge_sound (ed c (by omega)) w x y rfl rfl
      --> this : ∀ (c : Fin 3), (kind i = 2 → (↑c = 0 → ¬Later i (pre i (↑c) 0 ++ (w ++ x)) (pre i (↑c) 1 ++ y)) ∧ (↑c = 1 → Later i (pre i (↑c) 0 ++ (w ++ x)) (pre i (↑c) 1 ++ y))) → fv i (↑c) w x y ≤ ↑(weight i ↑c) * fv (child i ↑c) 3 (List.map (⇑(affine (perm i ↑c))) w) (List.map (⇑(affine (perm i ↑c))) x) (List.map (⇑(affine (perm i ↑c))) y)
      simp only [fv.eq_1 i, pre_eq, k, Nat.reduceEqDiff, if_false, List.append_nil, zero_mul, add_zero] at this ⊢
      --> this : ∀ (c : Fin 3), (True → (↑c = 0 → ¬Later i (pre i 3 0 ++ (w ++ x)) (pre i 3 1 ++ y)) ∧ (↑c = 1 → Later i (pre i 3 0 ++ (w ++ x)) (pre i 3 1 ++ y))) → ev i (pre i 3 0 ++ (w ++ x)) (pre i 3 1 ++ y) ≤ …
      --> ⊢ ev i (pre i 3 0 ++ (w ++ x)) (pre i 3 1 ++ y) ≤ …
      by_cases b : Later i (pre i 3 0 ++ (w ++ x)) (pre i 3 1 ++ y)
      --> b : Later i (pre i 3 0 ++ (w ++ x)) (pre i 3 1 ++ y)
      · exact le_add_of_nonneg_of_le (mul_nonneg (by positivity) (ev_nonneg ..)) (this 1 (by simpa))
      --> b : ¬Later i (pre i 3 0 ++ (w ++ x)) (pre i 3 1 ++ y)
      · exact le_add_of_le_of_nonneg (this 0 (by simpa)) (mul_nonneg (by positivity) (ev_nonneg ..))
    --> this : ν (fv i 3 w) + 0 * ν (fv i 3 w) ≤ (↑(weight i 0) * ν fun x y => fv (child i 0) 3 (List.map (⇑(affine (perm i 0))) w) (List.map (⇑(affine (perm i 0))) x) (List.map (⇑(affine (perm i 0))) y)) + ↑(weight i 1) * ν fun x y => fv (child i 1) 3 (List.map (⇑(affine (perm i 1))) w) (List.map (⇑(affine (perm i 1))) x) (List.map (⇑(affine (perm i 1))) y)
    grw [M.perm, M.perm, new _ a (by omega) _ (by simpa), new _ b (by omega) _ (by simpa)] at this
    --> this : ν (fv i 3 w) + 0 * ν (fv i 3 w) ≤ ↑(weight i 0) * (D * (price (List.map (⇑(affine (perm i 0))) w) / 1048576) * ↑(FF (code 4 (List.map (⇑(affine (perm i 0))) w)) (child i 0))) + ↑(weight i 1) * (D * (price (List.map (⇑(affine (perm i 1))) w) / 1048576) * ↑(FF (code 4 (List.map (⇑(affine (perm i 1))) w)) (child i 1)))
    grw [← c]
    --> ⊢ ν (fv i 3 w) ≤ D * (price w / 1048576) * ↑(worth (code 4 w) i 0 + worth (code 4 w) i 1)
    simp only [worth, FF, tr_code (Nat.le_succ 3), map_id, price_map f (pm 0 (by omega)), price_map f (pm 1 (by omega))] at this ⊢
    --> this : ν (fv i 3 w) + 0 * ν (fv i 3 w) ≤ ↑(weight i 0) * (D * (price w / 1048576) * ↑(F (child i 0) (code 3 (List.map (⇑(affine (perm i 0))) w)))) + ↑(weight i 1) * (D * (price w / 1048576) * ↑(F (child i 1) (code 3 (List.map (⇑(affine (perm i 1))) w))))
    --> ⊢ ν (fv i 3 w) ≤ D * (price w / 1048576) * ↑(weight i 0 * F (child i 0) (code 3 (List.map (⇑(affine (perm i 0))) w)) + weight i 1 * F (child i 1) (code 3 (List.map (⇑(affine (perm i 1))) w)))
    push_cast
    --> ⊢ ν (fv i 3 w) ≤ D * (price w / 1048576) * (↑(weight i 0) * ↑(F (child i 0) …) + ↑(weight i 1) * ↑(F (child i 1) …))
    linear_combination this
  --> h : 20041 * three (code 4 w) i ≤ 100000 * FF (code 4 w) i;  k : kind i = 1
  · grw [← sum (by omega) h, M.step (tame_fv ..) fun _ _ => ev_nonneg ..]
    --> ⊢ (z * ∑ c, ν fun x y => fv i 3 w x (c :: y)) ≤ z * ∑ c, ν (fv i (↑c) w)
    unfold fv
    --> ⊢ (z * ∑ c, ν fun x y => ev i (pre i 3 0 ++ (w ++ x)) (pre i 3 1 ++ c :: y)) ≤ z * ∑ c, ν fun x y => ev i (pre i (↑c) 0 ++ (w ++ x)) (pre i (↑c) 1 ++ y)
    simp [pre_eq, k]
  --> h : 20041 * three (code 4 w) i ≤ 100000 * FF (code 4 w) i;  k : kind i = 0;  n : code 4 w = 0
  · obtain rfl : w = [] := by cases w <;> simp [code] at n ⊢
    --> ⊢ ν (fv i 3 []) ≤ D * (price [] / 1048576) * ↑(FF (code 4 []) i)
    obtain ⟨C, t⟩ := tame_fv i 3 []
    --> hC : 0 ≤ C✝;  hCD : 0.2004 * C✝ ≤ 0.20041 * D
    --> old : ∀ i < nodes, ∀ (w : W), List.length w = l → ν (fv i 3 w) ≤ C✝ * (price w / 1048576) * ↑(FF (code 4 w) i)
    --> t : ∀ (x y : W), |fv i 3 [] x y| ≤ C * w4 x y
    grw [← sum (by omega) h, ← M.swap, M.step (g := fun x y => fv i 3 [] y x) ⟨C, fun x y => by grw [t, w4, L_comm, w4]⟩ fun _ _ => ev_nonneg ..]
    --> ⊢ (z * ∑ c, ν fun x y => fv i 3 [] (c :: y) x) ≤ z * ∑ c, ν (fv i ↑c [])
    simp only [← M.swap (fv i _ [])]
    --> ⊢ (z * ∑ c, ν fun x y => fv i 3 [] (c :: y) x) ≤ z * ∑ x, ν fun x_1 y => fv i ↑x [] y x_1
    simp [fv, pre_eq, k]
  --> k : kind i = 0;  n : code 4 w ≠ 0
  --> h : 10000 * worth ((code 4 w - 1) / 3) i ((code 4 w - 1) % 3) ≤ rho (code 4 w) * FF (code 4 w) i
  · obtain _ | ⟨c, w⟩ := w
    --> hw : [].length = l;  hp : 1 ≤ price []
    --> sum : kind i ≠ 2 → 20041 * three (code 4 []) i ≤ 100000 * FF (code 4 []) i → z * ∑ c, ν (fv i ↑c []) ≤ D * (price [] / 1048576) * ↑(FF (code 4 []) i)
    --> n : code 4 [] ≠ 0
    --> h : 10000 * worth ((code 4 [] - 1) / 3) i ((code 4 [] - 1) % 3) ≤ rho (code 4 []) * FF (code 4 []) i
    --> ⊢ ν (fv i 3 []) ≤ D * (price [] / 1048576) * ↑(FF (code 4 []) i)
    · exact (n rfl).elim
    --> c : Fin 3;  w : List (Fin 3);  hw : (c :: w).length = l;  hp : 1 ≤ price (c :: w)
    --> sum : kind i ≠ 2 → 20041 * three (code 4 (c :: w)) i ≤ 100000 * FF (code 4 (c :: w)) i → z * ∑ c_1, ν (fv i (↑c_1) (c :: w)) ≤ D * (price (c :: w) / 1048576) * ↑(FF (code 4 (c :: w)) i)
    --> n : code 4 (c :: w) ≠ 0
    --> h : 10000 * worth ((code 4 (c :: w) - 1) / 3) i ((code 4 (c :: w) - 1) % 3) ≤ rho (code 4 (c :: w)) * FF (code 4 (c :: w)) i
    --> ⊢ ν (fv i 3 (c :: w)) ≤ D * (price (c :: w) / 1048576) * ↑(FF (code 4 (c :: w)) i)
    subst hw
    --> ih : ∀ k < (c :: w).length, …
    --> old : ∀ i < nodes, ∀ (w_1 : W), List.length w_1 = (c :: w).length → ν (fv i 3 w_1) ≤ C * (price w_1 / 1048576) * ↑(FF (code 4 w_1) i)
    --> new : ∀ m < i, m < nodes → ∀ (w_1 : W), List.length w_1 = (c :: w).length → ν (fv m 3 w_1) ≤ D * (price w_1 / 1048576) * ↑(FF (code 4 w_1) m)
    have hp := one_le_price f w
    --> hp : 1 ≤ price w
    rw [show (code 4 (c :: w) - 1) / 3 = code 3 w by rw [code]; omega, show (code 4 (c :: w) - 1) % 3 = c by rw [code]; omega] at h
    --> h : 10000 * worth (code 3 w) i ↑c ≤ rho (code 4 (c :: w)) * FF (code 4 (c :: w)) i
    rw [show fv i 3 (c :: w) = fv i c w by unfold fv; /-> ⊢ (fun x y => ev i (pre i 3 0 ++ (c :: w ++ x)) (pre i 3 1 ++ y)) = fun x y => ev i (pre i (↑c) 0 ++ (w ++ x)) (pre i (↑c) 1 ++ y) -/ simp [pre_eq, k]]
    --> ⊢ ν (fv i (↑c) w) ≤ D * (price (c :: w) / 1048576) * ↑(FF (code 4 (c :: w)) i)
    grw [via c (by omega) (by omega) rfl 3 le_rfl (ih _ (by simp) _), ← hD, price]
    --> ⊢ 1 * (price w / 1048576) * ↑(worth (code 3 w) i ↑c) ≤ 1 * (↑(rho (code 4 (c :: w))) / 10000 * price w / 1048576) * ↑(FF (code 4 (c :: w)) i)
    rify at h
    --> h : 10000 * ↑(worth (code 3 w) i ↑c) ≤ ↑(rho (code 4 (c :: w))) * ↑(FF (code 4 (c :: w)) i)
    linear_combination price w / 10485760000 * h
  --> n : code 4 w = 0;  h0 : ln i 0 = 0;  a0 : alive i 0 = 0
  --> h : ln i 1 = 0 ∧ 1048576 ≤ FF (code 4 w) i ∨ ln i 1 = 1 ∧ alive i 1 = 1 ∧ 16 ≤ rival i 0 0 ∧ 816800 ≤ FF (code 4 w) i
  · obtain rfl : w = [] := by cases w <;> simp [code] at n ⊢
    --> ⊢ ν (fv i 3 []) ≤ D * (price [] / 1048576) * ↑(FF (code 4 []) i)
    grw [← hD, price]
    --> ⊢ ν (fv i 3 []) ≤ 1 * (1 / 1048576) * ↑(FF (code 4 []) i)
    rcases h with ⟨h1, h⟩ | ⟨h1, a1, r, h⟩
    --> h1 : ln i 1 = 0;  h : 1048576 ≤ FF (code 4 []) i
    · grw [← h, M.mono (g := w4) (tame_fv ..) (tame_w4 [] []) (by simp [fv, pre, known, h0, h1, ev_le]), M.one]
      --> ⊢ 1 ≤ 1 * (1 / 1048576) * ↑1048576
      norm_num
    --> h1 : ln i 1 = 1;  a1 : alive i 1 = 1;  r : 16 ≤ rival i 0 0;  h : 816800 ≤ FF (code 4 []) i
    · grw [← h, terminal M h0 a0 h1 a1 r]
      --> ⊢ 0.7789 ≤ 1 * (1 / 1048576) * ↑816800
      norm_num

theorem cert_sound (f : Facts) (l : ℕ) :
    ∀ i < nodes, ∀ w, w.length = l → ν (fv i 3 w) ≤ 1 * (price w / 1048576) * FF (code 4 w) i := by
  induction l using Nat.strong_induction_on with | _ l ih
  --> ih : ∀ m < l, ∀ i < nodes, ∀ (w : W), List.length w = m → ν (fv i 3 w) ≤ 1 * (price w / 1048576) * ↑(FF (code 4 w) i)
  obtain ⟨B, hB⟩ := ((Set.finite_Iio nodes).image fun i => (pre i 3 0).length + l + (pre i 3 1).length).bddAbove
  --> B : ℕ
  --> hB : B ∈ upperBounds ((fun i => List.length (pre i 3 0) + l + List.length (pre i 3 1)) '' Set.Iio nodes)
  have (n : ℕ) : ∀ i < nodes, ∀ w, w.length = l →
      ν (fv i 3 w) ≤ (1 + 0.99999 ^ n * (1048576 * 4 ^ B)) * (price w / 1048576) * FF (code 4 w) i := by
    induction n with
    | zero =>
      --> ⊢ ∀ i < nodes, ∀ (w : W), List.length w = l → ν (fv i 3 w) ≤ (1 + 0.99999 ^ 0 * (1048576 * 4 ^ B)) * (price w / 1048576) * ↑(FF (code 4 w) i)
      intro i hi w hw
      --> i : ℕ;  hi : i < nodes;  w : W;  hw : List.length w = l
      grw [← one_le_price f, ← f.2.2.1.2 i hi _ (code_lt w), M.le_mul (g := w4) (4 ^ B) (tame_fv ..) (tame_w4 [] []), M.one]
      --> ⊢ 4 ^ B * 1 ≤ (1 + 0.99999 ^ 0 * (1048576 * 4 ^ B)) * (1 / 1048576) * ↑1
      · norm_num
        --> ⊢ 4 ^ B ≤ (1 + 1048576 * 4 ^ B) * (1 / 1048576)
        linarith
      --> ⊢ ∀ (x y : W), fv i 3 w x y ≤ 4 ^ B * w4 x y
      · intro x y
        --> x y : W
        grw [fv, ev_le, w4, w4, ← List.append_assoc, L_prefix, ← hB ⟨i, hi, rfl⟩, List.length_append, hw, pow_add] <;> norm_num
    | succ n old =>
      --> old : ∀ i < nodes, ∀ (w : W), List.length w = l → ν (fv i 3 w) ≤ (1 + 0.99999 ^ n * (1048576 * 4 ^ B)) * (price w / 1048576) * ↑(FF (code 4 w) i)
      --> ⊢ ∀ i < nodes, ∀ (w : W), List.length w = l → ν (fv i 3 w) ≤ (1 + 0.99999 ^ (n + 1) * (1048576 * 4 ^ B)) * (price w / 1048576) * ↑(FF (code 4 w) i)
      have : (0 : ℝ) ≤ 0.99999 ^ n * 4 ^ B := by positivity
      exact improve M f (le_add_of_nonneg_right (by positivity)) (by positivity) (by rw [pow_succ]; nlinarith) ih old
  intro i hi w hw
  --> i : ℕ;  hi : i < nodes;  w : W;  hw : List.length w = l
  simpa using ge_of_tendsto' (((((tendsto_pow_atTop_nhds_zero_of_lt_one (by norm_num) (by norm_num)).mul_const _).const_add
    _).mul_const _).mul_const _) fun n => this n i hi w hw

-- Left out here: 52 repetitive declarations (enc, enc_lt, enc_add, …, flo_le).
end A
end
namespace A

def Rep (f : ℕ → Bool) (v p k : ℕ) : Prop := ∀ j < k, v.testBit j = cons true f (p - j)

namespace Rep
variable {f : ℕ → Bool} {u v p k l : ℕ}

theorem le (h : Rep f v p k) (e : l ≤ k) : Rep f v p l := fun j _ => h j (by omega)

theorem div (h : Rep f v p k) (j : ℕ) (e : l + j ≤ k) : Rep f (v / 2 ^ j) (p - j) l := fun i _ => by
  --> ⊢ (v / 2 ^ j).testBit i = cons true f (p - j - i)
  rw [Nat.testBit_div_two_pow, h _ (by omega), add_comm, Nat.sub_sub]

theorem mod (h : Rep f v p k) (e : l ≤ k) : Rep f (v % 2 ^ l) p l := fun i k => by simpa [k] using h i (by omega)

theorem append (h : Rep f v p k) (g : Rep f u (p - k) l) : Rep f (2 ^ k * u + v % 2 ^ k) p (k + l) := fun i _ => by
  --> ⊢ (2 ^ k * u + v % 2 ^ k).testBit i = cons true f (p - i)
  rw [Nat.testBit_two_pow_mul_add _ (Nat.mod_lt _ (by positivity))]
  --> ⊢ (if i < k then (v % 2 ^ k).testBit i else u.testBit (i - k)) = cons true f (p - i)
  split
  --> h✝ : i < k  ⊢ (v % 2 ^ k).testBit i = cons true f (p - i)
  exacts [h.mod le_rfl i ‹_›, (g _ (by omega)).trans (congrArg _ (by omega))]

theorem low (h : Rep f v p k) (e : 0 < k) : v % 2 = (cons true f p).toNat := by
  rw [← p.sub_zero, ← h 0 e, Nat.toNat_testBit, pow_zero, Nat.div_one]

theorem zero : Rep f 15 0 4 := fun j _ => by interval_cases j <;> rfl

theorem enc (o k : ℕ) : Rep f (enc f o k) (o + k) k := by
  induction k with
  --> ⊢ Rep f (A.enc f o 0) (o + 0) 0
  | zero => nofun
  | succ k ih =>
    --> ih : Rep f (A.enc f o k) (o + k) k  ⊢ Rep f (A.enc f o (k + 1)) (o + (k + 1)) (k + 1)
    rw [A.enc, ← Nat.bit_val, ← add_assoc]
    --> ⊢ Rep f (Nat.bit (f (o + k)) (A.enc f o k)) (o + k + 1) (k + 1)
    rintro (_ | j) _
    --> a✝ : 0 < k + 1  ⊢ (Nat.bit (f (o + k)) (A.enc f o k)).testBit 0 = cons true f (o + k + 1 - 0)
    · exact Nat.testBit_bit_zero ..
    --> j : ℕ;  a✝ : j + 1 < k + 1
    --> ⊢ (Nat.bit (f (o + k)) (A.enc f o k)).testBit (j + 1) = cons true f (o + k + 1 - (j + 1))
    · rw [Nat.testBit_bit_succ, Nat.add_sub_add_right, ih j (by omega)]

theorem push (b : Bool) : Rep (cons b f) (wd f 0 / 2) 60 58 := fun j h => by
  --> ⊢ (wd f 0 / 2).testBit j = cons true (cons b f) (60 - j)
  refine ((enc 0 60).div 1 (by decide) j h).trans ?_
  --> ⊢ cons true f (0 + 60 - 1 - j) = cons true (cons b f) (60 - j)
  rw [show 60 - j = 58 - j + 2 by omega, show 0 + 60 - 1 - j = 58 - j + 1 by omega]
  --> ⊢ cons true f (58 - j + 1) = cons true (cons b f) (58 - j + 2)
  rfl

end Rep

def Sees (X : Arm) (v a b p k : ℕ) : Prop := Rep X.v v p k ∧ Rep (X.m 0) a p k ∧ Rep (X.m 1) b p k

theorem Sees.map {X : Arm} {v a b p k q l : ℕ} (h : Sees X v a b p k) (g : ℕ → ℕ) (e : ∀ {f v}, Rep f v p k → Rep f (g v) q l) :
    Sees X (g v) (g a) (g b) q l := ⟨e h.1, e h.2.1, e h.2.2⟩

theorem Sees.all (X : Arm) {p k : ℕ} (g : (ℕ → Bool) → ℕ) (e : ∀ f, Rep f (g f) p k) : Sees X (g X.v) (g (X.m 0)) (g (X.m 1)) p k :=
  ⟨e _, e _, e _⟩

end A

end

section -- U.Bound



/-! The a priori bound: a union bound over the flat sites of an arm, a few sites at a time. -/
noncomputable section
namespace A
open Real
open Numerics hiding upd

variable {X : Arm} {v a b p k e : ℕ}

theorem pc_eq {f : ℕ → Bool} (h : Rep f v p k) : count f p + (k - p) = count f (p - k) + pc v k := by
  induction k generalizing v p with
  --> h : Rep f v p 0  ⊢ count f p + (0 - p) = count f (p - 0) + pc v 0
  | zero => rw [pc]; /-> ⊢ count f p + (0 - p) = count f (p - 0) + if 0 = 0 then 0 else pc (v / 2) (0 - 1) + v % 2 -/ simp
  | succ k ih =>
    --> ih : ∀ {v p : ℕ}, Rep f v p k → count f p + (k - p) = count f (p - k) + pc v k;  h : Rep f v p (k + 1)
    --> ⊢ count f p + (k + 1 - p) = count f (p - (k + 1)) + pc v (k + 1)
    have := ih (h.div 1 le_rfl)
    --> this : count f (p - 1) + (k - (p - 1)) = count f (p - 1 - k) + pc (v / 2 ^ 1) k
    rw [pc, if_neg (by omega), h.low (by omega)]
    --> ⊢ count f p + (k + 1 - p) = count f (p - (k + 1)) + (pc (v / 2) (k + 1 - 1) + (cons true f p).toNat)
    cases p <;> simp [cons, count] at this ⊢ <;> omega

theorem win_eq (h : Sees X v a b p k) : win k a b = code k (X.word p) := by
  induction k generalizing v a b p with
  --> h : Sees X v a b p 0  ⊢ win 0 a b = code 0 (X.word p)
  | zero => rw [win]; /-> ⊢ (if 0 = 0 ∨ a % 2 + b % 2 = 2 then 0 else 3 - 2 * (a % 2) - b % 2 + 3 * win (0 - 1) (a / 2) (b / 2)) = code 0 (X.word p) -/ simp [code]
  | succ k ih =>
    --> ih : ∀ {v a b p : ℕ}, Sees X v a b p k → win k a b = code k (X.word p);  h : Sees X v a b p (k + 1)
    --> ⊢ win (k + 1) a b = code (k + 1) (X.word p)
    rw [win, h.2.1.low (by omega), h.2.2.low (by omega), Nat.add_sub_cancel, ih (h.map (· / 2) (·.div 1 le_rfl))]
    --> ⊢ (if k + 1 = 0 ∨ (cons true (X.m 0) p).toNat + (cons true (X.m 1) p).toNat = 2 then 0 else 3 - 2 * (cons true (X.m 0) p).toNat - (cons true (X.m 1) p).toNat + 3 * code k (X.word (p - 1))) = code (k + 1) (X.word p)
    rcases p with _ | p
    --> h : Sees X v a b 0 (k + 1)
    --> ⊢ (if k + 1 = 0 ∨ (cons true (X.m 0) 0).toNat + (cons true (X.m 1) 0).toNat = 2 then 0 else 3 - 2 * (cons true (X.m 0) 0).toNat - (cons true (X.m 1) 0).toNat + 3 * code k (X.word (0 - 1))) = code (k + 1) (X.word 0)
    · simp [cons, code, Arm.word]
    --> h : Sees X v a b (p + 1) (k + 1)
    --> ⊢ (if k + 1 = 0 ∨ (cons true (X.m 0) (p + 1)).toNat + (cons true (X.m 1) (p + 1)).toNat = 2 then 0 else 3 - 2 * (cons true (X.m 0) (p + 1)).toNat - (cons true (X.m 1) (p + 1)).toNat + 3 * code k (X.word (p + 1 - 1))) = code (k + 1) (X.word (p + 1))
    obtain ⟨c, e⟩ : ∃ c, X.x p = c := ⟨_, rfl⟩
    fin_cases c <;> simp [cons, Arm.word, code, Arm.m, e]

def Ei (t : ℕ) : ℝ := exp (t / 65536 - 1024)

theorem Ei_pos (t : ℕ) : 0 < Ei t := exp_pos _

theorem Ei_mono (h : a ≤ b) : Ei a ≤ Ei b := by unfold Ei; /-> ⊢ rexp (↑a / 65536 - 1024) ≤ rexp (↑b / 65536 - 1024) -/ gcongr

theorem Ei_add (a b : ℕ) : Ei (a + b) = Ei a * exp (b / 65536) := by
  rw [Ei, Ei, ← exp_add, Nat.cast_add]
  --> ⊢ rexp ((↑a + ↑b) / 65536 - 1024) = rexp (↑a / 65536 - 1024 + ↑b / 65536)
  congr 1
  --> ⊢ (↑a + ↑b) / 65536 - 1024 = ↑a / 65536 - 1024 + ↑b / 65536
  ring

/-- The floating-point format. -/
def D (t : ℕ) : ℝ := ↑(t % 4503599627370496) * 2048 ^ (t / 4503599627370496) / 65536

theorem D_nonneg (t : ℕ) : 0 ≤ D t := by unfold D; /-> ⊢ 0 ≤ ↑(t % 4503599627370496) * 2048 ^ (t / 4503599627370496) / 65536 -/ positivity

theorem D_mk (h : a < 4503599627370496) (j : ℕ) : D (a + 4503599627370496 * j) = a * 2048 ^ j / 65536 := by
  rw [D, Nat.add_mul_mod_self_left, Nat.mod_eq_of_lt h, Nat.add_mul_div_left _ _ (by norm_num), Nat.div_eq_of_lt h, zero_add]

theorem D_small (h : a < 4503599627370496) : D a = a / 65536 := by simpa using D_mk h 0

def link (t i : ℕ) : ℕ :=
  if t < 2199023255552 then (t * (T i % 4194304) + T i / 4194304 % 4398046511104) / 4096 else slow (t / 1) (T i / 1) 0 0 0 0 0 0 0 0 0 0

theorem link_le {g m : ℝ} {i : ℕ} (t : ℕ) (h : g * 4096 ≤ ↑(T i % 4194304) ∧ m * 268435456 + 4095 ≤ ↑(T i / 4194304 % 4398046511104)) :
    g * D t + m ≤ D (link t i) := by
  simp only [link, slow, Nat.div_one]
  have a : T i % 4194304 ≤ 4194304 := by omega
  have b : T i / 4194304 % 4398046511104 ≤ 4398046511104 := by omega
  generalize T i % _ = G, T i / _ % _ = M at *
  --> G M : ℕ;  h : g * 4096 ≤ ↑G ∧ m * 268435456 + 4095 ≤ ↑M;  a : G ≤ 4194304;  b : M ≤ 4398046511104
  --> ⊢ (long)
  have c {y} (h : y ≤ 2199023255552) := Nat.mul_le_mul h a
  --> c : ∀ {y : ℕ}, y ≤ 2199023255552 → y * G ≤ 2199023255552 * 4194304  ⊢ (long)
  have d (n : ℕ) : (n : ℝ) ≤ 4096 * ↑(n / 4096) + 4095 := by norm_cast; /-> ⊢ n ≤ 4096 * (n / 4096) + 4095 -/ omega
  by_cases k : t < 2199023255552
  --> k : t < 2199023255552  ⊢ (long)
  · specialize c k.le
    --> c : t * G ≤ 2199023255552 * 4194304  ⊢ (long)
    specialize d (t * G + M)
    --> d : ↑(t * G + M) ≤ 4096 * ↑((t * G + M) / 4096) + 4095  ⊢ (long)
    rw [if_pos k, D_small (by omega), D_small (by omega)]
    --> ⊢ g * (↑t / 65536) + m ≤ ↑((t * G + M) / 4096) / 65536
    rw [Nat.cast_add, Nat.cast_mul] at d
    --> d : ↑t * ↑G + ↑M ≤ 4096 * ↑((t * G + M) / 4096) + 4095
    linear_combination (d + (t : ℝ) * h.1 + h.2) / 268435456
  --> k : ¬t < 2199023255552  ⊢ (long)
  rw [if_neg k]
  generalize hy : (if 2199023255552 ≤ t % 4503599627370496 then t % 4503599627370496 / 2048 + 1 else _) = y
  --> y : ℕ
  --> hy : (if 2199023255552 ≤ t % 4503599627370496 then t % 4503599627370496 / 2048 + 1 else if t % 4503599627370496 < 536870912 ∧ t / 4503599627370496 ≠ 0 then t % 4503599627370496 * 2048 else t % 4503599627370496) = y
  --> ⊢ (long)
  generalize hj : (if 2199023255552 ≤ t % 4503599627370496 then (_ : ℕ) else _) = j
  --> j : ℕ
  --> hj : (if 2199023255552 ≤ t % 4503599627370496 then t / 4503599627370496 + 1 else if t % 4503599627370496 < 536870912 ∧ t / 4503599627370496 ≠ 0 then t / 4503599627370496 - 1 else t / 4503599627370496) = j
  --> ⊢ g * D t + m ≤ D ((y * G + M / 2048 ^ min j 4) / 4096 + 1 + 4503599627370496 * j)
  obtain ⟨y1, y2⟩ : y ≤ 2199023255552 ∧ D t ≤ y * 2048 ^ j / 65536 := by
    have := t.mod_lt (y := 4503599627370496) (by norm_num)
    --> this : t % 4503599627370496 < 4503599627370496
    rw [D, ← hy, ← hj]
    clear * - this
    generalize t % _ = x, t / _ = k at *
    --> x k : ℕ;  this : x < 4503599627370496
    --> ⊢ (if 2199023255552 ≤ x then x / 2048 + 1 else if x < 536870912 ∧ k ≠ 0 then x * 2048 else x) ≤ 2199023255552 ∧ ↑x * 2048 ^ k / 65536 ≤ (↑(if 2199023255552 ≤ x then x / 2048 + 1 else if x < 536870912 ∧ k ≠ 0 then x * 2048 else x) * 2048 ^ if 2199023255552 ≤ x then k + 1 else if x < 536870912 ∧ k ≠ 0 then k - 1 else k) / 65536
    split_ifs with a b <;> refine ⟨by omega, ?_⟩
    --> a : 2199023255552 ≤ x  ⊢ ↑x * 2048 ^ k / 65536 ≤ ↑(x / 2048 + 1) * 2048 ^ (k + 1) / 65536
    · grw [pow_succ', ← mul_assoc, show (x : ℝ) ≤ ↑(x / 2048 + 1) * 2048 by norm_cast; /-> ⊢ x ≤ (x / 2048 + 1) * 2048 -/ omega]
    --> a : ¬2199023255552 ≤ x;  b : x < 536870912 ∧ k ≠ 0
    --> ⊢ ↑x * 2048 ^ k / 65536 ≤ ↑(x * 2048) * 2048 ^ (k - 1) / 65536
    · rw [Nat.cast_mul, mul_assoc, Nat.cast_ofNat, mul_pow_sub_one b.2]
    --> a : ¬2199023255552 ≤ x;  b : ¬(x < 536870912 ∧ k ≠ 0)
    --> ⊢ ↑x * 2048 ^ k / 65536 ≤ ↑x * 2048 ^ k / 65536
    · rfl
  clear hy hj
  have e := (Nat.lt_mul_div_succ M (b := 2048 ^ min j 4) (by positivity)).le
  --> e : M ≤ 2048 ^ min j 4 * (M / 2048 ^ min j 4 + 1)
  have := Nat.div_le_self M (2048 ^ min j 4)
  --> this : M / 2048 ^ min j 4 ≤ M
  generalize M / _ = N at *
  --> N : ℕ;  e : M ≤ 2048 ^ min j 4 * (N + 1);  this : N ≤ M
  --> ⊢ g * D t + m ≤ D ((y * G + N) / 4096 + 1 + 4503599627370496 * j)
  specialize c y1
  --> c : y * G ≤ 2199023255552 * 4194304
  specialize d (y * G + N)
  --> d : ↑(y * G + N) ≤ 4096 * ↑((y * G + N) / 4096) + 4095
  rw [D_mk (by omega)]
  --> ⊢ g * D t + m ≤ ↑((y * G + N) / 4096 + 1) * 2048 ^ j / 65536
  rify at e
  --> e : ↑M ≤ 2048 ^ min j 4 * (↑N + 1)
  grw [min_le_left] at e
  --> e : ↑M ≤ 2048 ^ j * (↑N + 1)
  · push_cast at d ⊢
    --> d : ↑y * ↑G + ↑N ≤ 4096 * ↑((y * G + N) / 4096) + 4095
    --> ⊢ g * D t + m ≤ (↑((y * G + N) / 4096) + 1) * 2048 ^ j / 65536
    have := D_nonneg t
    --> this : 0 ≤ D t
    linear_combination (2048 ^ j * d + 65536 * (D t * h.1 + (G : ℝ) * y2) + h.2 + e) / 268435456
  --> ⊢ 1 ≤ 2048
  · norm_num

def scale (X : Arm) (p : ℕ) : ℝ := 4 ^ count X.v p / 4 ^ p * price (X.word p)

theorem scale_pos (f : Facts) (X : Arm) (p : ℕ) : 0 < scale X p :=
  mul_pos (by positivity) (one_pos.trans_le (one_le_price f _))

theorem grow_le (f : Facts) (h : Sees X v a b (p + k) (k + 4) ∧ e = 4 ∨ Rep X.v v (p + k) k ∧ e = 0) :
    scale X (p + k) ≤ scale X p * grow e k v a b := by
  induction k generalizing v a b with
  --> h : Sees X v a b (p + 0) (0 + 4) ∧ e = 4 ∨ Rep X.v v (p + 0) 0 ∧ e = 0
  --> ⊢ scale X (p + 0) ≤ scale X p * grow e 0 v a b
  | zero => rw [grow]; /-> ⊢ scale X (p + 0) ≤ scale X p * if 0 = 0 then 1 else grow e (0 - 1) (v / 2) (a / 2) (b / 2) * (4 ^ (v % 2) * ↑(if e = 0 then RHO else rho (win 4 a b)) / 40000) -/ simp
  | succ k ih =>
    --> ih : ∀ {v a b : ℕ}, Sees X v a b (p + k) (k + 4) ∧ e = 4 ∨ Rep X.v v (p + k) k ∧ e = 0 → scale X (p + k) ≤ scale X p * grow e k v a b
    --> h : Sees X v a b (p + (k + 1)) (k + 1 + 4) ∧ e = 4 ∨ Rep X.v v (p + (k + 1)) (k + 1) ∧ e = 0
    --> ⊢ scale X (p + (k + 1)) ≤ scale X p * grow e (k + 1) v a b
    have := scale_pos f X (p + k)
    --> this : 0 < scale X (p + k)
    have r : v % 2 = (X.v (p + k)).toNat ∧ rho (code 4 (X.word (p + k + 1))) ≤ if e = 0 then RHO else rho (win 4 a b) := by
      rcases h with ⟨h, rfl⟩ | ⟨h, rfl⟩
      --> h : Sees X v a b (p + (k + 1)) (k + 1 + 4)
      --> ih : ∀ {v a b : ℕ}, Sees X v a b (p + k) (k + 4) ∧ 4 = 4 ∨ Rep X.v v (p + k) k ∧ 4 = 0 → scale X (p + k) ≤ scale X p * grow 4 k v a b
      --> ⊢ v % 2 = (X.v (p + k)).toNat ∧ rho (code 4 (X.word (p + k + 1))) ≤ if 4 = 0 then RHO else rho (win 4 a b)
      exacts [⟨h.1.low (by omega), by rw [win_eq (h.map (·) (·.le (by omega)))]; rfl⟩, ⟨h.low (by omega), (f.1.2 _ (code_lt _)).2.1⟩]
    grw [grow, if_neg (by omega), ← mul_assoc, Nat.add_sub_cancel, ← ih, ← r.2, r.1]
    --> ⊢ scale X (p + (k + 1)) ≤ scale X (p + k) * (4 ^ (X.v (p + k)).toNat * ↑(rho (code 4 (X.word (p + k + 1)))) / 40000)
    · simp only [scale, ← add_assoc, count, Arm.word, price, Nat.add_eq]
      --> ⊢ 4 ^ (count X.v (p + k) + (X.v (p + k)).toNat) / 4 ^ (p + k + 1) * (↑(rho (code 4 (X.x (p + k) :: X.word (p + k)))) / 10000 * price (X.word (p + k))) ≤ 4 ^ count X.v (p + k) / 4 ^ (p + k) * price (X.word (p + k)) * (4 ^ (X.v (p + k)).toNat * ↑(rho (code 4 (X.x (p + k) :: X.word (p + k)))) / 40000)
      exact le_of_eq (by ring)
    --> ⊢ Sees X (v / 2) (a / 2) (b / 2) (p + k) (k + 4) ∧ e = 4 ∨ Rep X.v (v / 2) (p + k) k ∧ e = 0
    · exact h.imp (.imp_left (·.map (· / 2) (·.div 1 le_rfl))) (.imp_left (·.div 1 le_rfl))

def arm (ν : (W → W → ℝ) → ℝ) (X : Arm) (m : ℕ) : ℝ := ν (gain m 0 X .nil)

/-- `t` bounds the part of `r` that the first `p` sites don't account for. -/
def Tail (ν : (W → W → ℝ) → ℝ) (X : Arm) (r : ℝ) (p t : ℕ) : Prop := r ≤ arm ν X p + scale X p * D t

variable {z r : ℝ} {ν : (W → W → ℝ) → ℝ} (M : Mean z ν) (f : Facts) {t : ℕ}
include M f

theorem site_le (h : Rep X.v v (p + 1) k) (k7 : k < 7) : arm ν X (p + 1) - arm ν X p ≤
    scale X (p + 1) * (X.v p).toNat * 0.75 * FF (code 4 (X.word (p + 1))) (start k (v % 2 ^ k)) / 1048576 := by
  cases e : X.v p
  --> e : X.v p = false
  --> ⊢ arm ν X (p + 1) - arm ν X p ≤ scale X (p + 1) * ↑false.toNat * 0.75 * … / 1048576
  · unfold arm gain
    --> ⊢ ((ν fun x y => 4 ^ max (X.best x y (p + 1)) (Arm.nil.best y x 0)) - ν fun x y => 4 ^ max (X.best x y p) (Arm.nil.best y x 0)) ≤ …
    simp [X.best_succ _ _ _ e]
  --> e : X.v p = true  ⊢ arm ν X (p + 1) - arm ν X p ≤ scale X (p + 1) * ↑true.toNat * 0.75 * … / 1048576
  obtain ⟨h1, h2, h3, h4, h5⟩ := f.2.2.2.1 k k7 (v % 2 ^ k) (Nat.mod_lt _ (by positivity))
  --> h1 : start k (v % 2 ^ k) < nodes
  --> h2 : ∀ a < 2, ln (start k (v % 2 ^ k)) a = 0 ∧ alive (start k (v % 2 ^ k)) a = 0
  --> h3 : box (start k (v % 2 ^ k)) 0 ≤ k + 1;  h4 : box (start k (v % 2 ^ k)) 1 ≤ 1
  --> h5 : ∀ s < k + 1, con (start k (v % 2 ^ k)) s 0 + pc (v % 2 ^ k) s ≤ 16 + s + min s 1
  generalize start _ _ = i at *
  --> i : ℕ;  h1 : i < nodes;  h2 : ∀ a < 2, ln i a = 0 ∧ alive i a = 0;  h3 : box i 0 ≤ k + 1
  --> h4 : box i 1 ≤ 1;  h5 : ∀ s < k + 1, con i s 0 + pc (v % 2 ^ k) s ≤ 16 + s + min s 1
  --> ⊢ arm ν X (p + 1) - arm ν X p ≤ … * ↑(FF (code 4 (X.word (p + 1))) i) / 1048576
  have := M.lin 0 1 (0.75 * 4 ^ count X.v (p + 1) / 4 ^ (p + 1)) (tame_gain (p + 1) 0 X .nil) (tame_w4 [] [])
    (tame_gain p 0 X .nil) (tame_fv i 3 (X.word (p + 1))) fun x y => by
    --> x y : W
    --> ⊢ gain (p + 1) 0 X Arm.nil x y + 0 * w4 ([] ++ x) ([] ++ y) ≤ 1 * gain p 0 X Arm.nil x y + 0.75 * 4 ^ count X.v (p + 1) / 4 ^ (p + 1) * fv i 3 (X.word (p + 1)) x y
    simp only [gain, Arm.best.eq_1, L_comm y x, max_eq_left (X.le_best ..), zero_mul, add_zero, one_mul]
    --> ⊢ 4 ^ X.best x y (p + 1) ≤ 4 ^ X.best x y p + …
    rw [Arm.best, show fv i 3 _ x y = ev i (X.word (p + 1) ++ x) y by simp [fv, pre, known, h2]]
    --> ⊢ 4 ^ max (X.best x y p) (X.pt x y (p + 1)) ≤ 4 ^ X.best x y p + … * ev i (X.word (p + 1) ++ x) y
    rcases le_or_gt (X.pt x y (p + 1)) (X.best x y p) with b | b
    --> b : X.pt x y (p + 1) ≤ X.best x y p
    · grw [max_eq_left b, ← ev_nonneg, mul_zero, add_zero]
    --> b : X.best x y p < X.pt x y (p + 1)
    rw [max_eq_right b.le, ev, if_pos]
    --> ⊢ 4 ^ X.pt x y (p + 1) ≤ 4 ^ X.best x y p + … * 4 ^ sem (X.word (p + 1) ++ x) y (alive i 0) (alive i 1)
    · have := X.pt_succ_le p x y
      --> this : X.pt x y (p + 1) ≤ X.pt x y p + ↑(X.v p).toNat
      have := X.pt_le p x y
      --> this : X.pt x y p ≤ X.best x y p
      have := (X.v p).toNat_le
      --> this : (X.v p).toNat ≤ 1
      rw [show X.best x y p = X.pt x y (p + 1) - 1 by omega]
      --> ⊢ 4 ^ X.pt x y (p + 1) ≤ 4 ^ (X.pt x y (p + 1) - 1) + …
      simp only [Arm.pt, zpow_sub₀ (four_ne_zero' ℝ), zpow_add₀ (four_ne_zero' ℝ), zpow_natCast, sem, h2 0 two_pos, h2 1 one_lt_two, List.drop]
      --> ⊢ 4 ^ L (X.word (p + 1) ++ x) y * 4 ^ count X.v (p + 1) / 4 ^ (p + 1) ≤ 4 ^ L (X.word (p + 1) ++ x) y * 4 ^ count X.v (p + 1) / 4 ^ (p + 1) / 4 ^ 1 + … * 4 ^ L (X.word (p + 1) ++ x) y
      exact le_of_eq (by ring)
    --> ⊢ ∀ (s t : ℕ), Under (X.word (p + 1) ++ x) y i s t (rival i s t)
    intro s t
    --> s t : ℕ
    rw [Under, rival, (h2 0 two_pos).2, (h2 1 one_lt_two).2]
    --> ⊢ (if s < box i 0 ∧ t < box i 1 then con i s t else 0) = 0 ∨ (sem (X.word (p + 1) ++ x) y s t + if s < box i 0 ∧ t < box i 1 then con i s t else 0) ≤ sem (X.word (p + 1) ++ x) y 0 0 + 16
    split_ifs with c
    swap
    --> c : ¬(s < box i 0 ∧ t < box i 1)
    --> ⊢ 0 = 0 ∨ sem (X.word (p + 1) ++ x) y s t + 0 ≤ sem (X.word (p + 1) ++ x) y 0 0 + 16
    · exact .inl rfl
    --> c : s < box i 0 ∧ t < box i 1
    --> ⊢ con i s t = 0 ∨ sem (X.word (p + 1) ++ x) y s t + con i s t ≤ sem (X.word (p + 1) ++ x) y 0 0 + 16
    obtain rfl : t = 0 := by omega
    --> ⊢ con i s 0 = 0 ∨ sem (X.word (p + 1) ++ x) y s 0 + con i s 0 ≤ sem (X.word (p + 1) ++ x) y 0 0 + 16
    specialize h5 s (by omega)
    --> h5 : con i s 0 + pc (v % 2 ^ k) s ≤ 16 + s + min s 1
    obtain rfl | s0 := s.eq_zero_or_pos
    --> h5 : con i 0 0 + pc (v % 2 ^ k) 0 ≤ 16 + 0 + min 0 1;  c : 0 < box i 0 ∧ 0 < box i 1
    --> ⊢ con i 0 0 = 0 ∨ sem (X.word (p + 1) ++ x) y 0 0 + con i 0 0 ≤ sem (X.word (p + 1) ++ x) y 0 0 + 16
    · omega
    --> s0 : s > 0
    have d (p s : ℕ) : ((X.word p ++ x).drop s).Sublist (X.word (p - s) ++ x) := by
      induction s generalizing p <;> cases p <;> simp [Arm.word, List.drop_sublist, *]
    replace d := L_mono (d (p + 1) s) (.refl y)
    --> d : L (List.drop s (X.word (p + 1) ++ x)) y ≤ L (X.word (p + 1 - s) ++ x) y
    have g := pc_eq ((h.mod le_rfl).le (show s ≤ k by omega))
    --> g : count X.v (p + 1) + (s - (p + 1)) = count X.v (p + 1 - s) + pc (v % 2 ^ k) s
    have := (X.pt_le _ x y).trans (X.best_mono x y (show p + 1 - s ≤ p by omega))
    --> this : X.pt x y (p + 1 - s) ≤ X.best x y p
    simp only [sem, List.drop, Arm.pt] at this b ⊢
    --> b : X.best x y p < ↑(L (X.word (p + 1) ++ x) y) + ↑(count X.v (p + 1)) - ↑(p + 1)
    --> this : ↑(L (X.word (p + 1 - s) ++ x) y) + ↑(count X.v (p + 1 - s)) - ↑(p + 1 - s) ≤ X.best x y p
    --> ⊢ con i s 0 = 0 ∨ L (List.drop s (X.word (p + 1) ++ x)) y + con i s 0 ≤ L (X.word (p + 1) ++ x) y + 16
    omega
  --> this : (ν (gain (p + 1) 0 X Arm.nil) + 0 * ν fun x y => w4 ([] ++ x) ([] ++ y)) ≤ 1 * ν (gain p 0 X Arm.nil) + 0.75 * 4 ^ count X.v (p + 1) / 4 ^ (p + 1) * ν (fv i 3 (X.word (p + 1)))
  grw [cert_sound M f _ i h1 _ rfl] at this
  --> this : … ≤ 1 * ν (gain p 0 X Arm.nil) + … * (1 * (price (X.word (p + 1)) / 1048576) * ↑(FF (code 4 (X.word (p + 1))) i))
  rw [arm, arm, scale, Bool.toNat_true, Nat.cast_one]
  --> ⊢ ν (gain (p + 1) 0 X Arm.nil) - ν (gain p 0 X Arm.nil) ≤ 4 ^ count X.v (p + 1) / 4 ^ (p + 1) * price (X.word (p + 1)) * 1 * 0.75 * ↑(FF (code 4 (X.word (p + 1))) i) / 1048576
  linear_combination this

theorem site_crude (X : Arm) (p : ℕ) : arm ν X (p + 1) - arm ν X p ≤ scale X (p + 1) * (X.v p).toNat * 0.75 * FMAX / 1048576 := by
  have := scale_pos f X (p + 1)
  --> this : 0 < scale X (p + 1)
  grw [site_le M f (Rep.enc p 1) (by decide), ← (f.1.2 _ (code_lt (X.word (p + 1)))).2.2.1, pow_one, enc_last, add_zero]
  --> ⊢ … * ↑(FF (code 4 (X.word (p + 1))) (start 1 (X.v p).toNat)) / 1048576 ≤ scale X (p + 1) * ↑(X.v p).toNat * 0.75 * ↑(FF (code 4 (X.word (p + 1))) (start 1 1)) / 1048576
  cases X.v p <;> simp

theorem mass_le (h : Sees X v a b (p + k) (k + 4) ∧ e = 4 ∨ Rep X.v v (p + k) k ∧ e = 0) (hk : e = 4 → k < 3) :
    arm ν X (p + k) - arm ν X p ≤ scale X p * mass e k v a b := by
  induction k generalizing v a b with
  --> h : Sees X v a b (p + 0) (0 + 4) ∧ e = 4 ∨ Rep X.v v (p + 0) 0 ∧ e = 0;  hk : e = 4 → 0 < 3
  --> ⊢ arm ν X (p + 0) - arm ν X p ≤ scale X p * mass e 0 v a b
  | zero => rw [mass]; /-> ⊢ arm ν X (p + 0) - arm ν X p ≤ scale X p * if 0 = 0 then 0 else mass e (0 - 1) (v / 2) (a / 2) (b / 2) + grow e 0 v a b * ↑(v % 2) * 0.75 * ↑(if e = 0 then FMAX else FF (win 4 a b) (start (0 + e) (v % 2 ^ (0 + e)))) / 1048576 -/ simp
  | succ k ih =>
    --> ih : ∀ {v a b : ℕ}, Sees X v a b (p + k) (k + 4) ∧ e = 4 ∨ Rep X.v v (p + k) k ∧ e = 0 → (e = 4 → k < 3) → arm ν X (p + k) - arm ν X p ≤ scale X p * mass e k v a b
    --> h : Sees X v a b (p + (k + 1)) (k + 1 + 4) ∧ e = 4 ∨ Rep X.v v (p + (k + 1)) (k + 1) ∧ e = 0
    --> hk : e = 4 → k + 1 < 3  ⊢ arm ν X (p + (k + 1)) - arm ν X p ≤ scale X p * mass e (k + 1) v a b
    grw [mass, if_neg (by omega), mul_add, Nat.add_sub_cancel, ← ih _ (by omega)]
    swap
    --> ⊢ Sees X (v / 2) (a / 2) (b / 2) (p + k) (k + 4) ∧ e = 4 ∨ Rep X.v (v / 2) (p + k) k ∧ e = 0
    · exact h.imp (.imp_left (·.map (· / 2) (·.div 1 le_rfl))) (.imp_left (·.div 1 le_rfl))
    --> ⊢ arm ν X (p + (k + 1)) - arm ν X p ≤ arm ν X (p + k) - arm ν X p + scale X p * (grow e (k + 1) v a b * ↑(v % 2) * 0.75 * ↑(if e = 0 then FMAX else FF (win 4 a b) (start (k + 1 + e) (v % 2 ^ (k + 1 + e)))) / 1048576)
    simp only [← mul_div_assoc, ← mul_assoc]
    --> ⊢ arm ν X (p + (k + 1)) - arm ν X p ≤ arm ν X (p + k) - arm ν X p + scale X p * grow e (k + 1) v a b * ↑(v % 2) * 0.75 * … / 1048576
    grw [← grow_le f h, ← sub_le_iff_le_add', sub_sub_sub_cancel_right]
    --> ⊢ arm ν X (p + (k + 1)) - arm ν X (p + k) ≤ scale X (p + (k + 1)) * ↑(v % 2) * 0.75 * … / 1048576
    rcases h with ⟨h, rfl⟩ | ⟨h, rfl⟩
    --> h : Sees X v a b (p + (k + 1)) (k + 1 + 4)
    --> ih : ∀ {v a b : ℕ}, Sees X v a b (p + k) (k + 4) ∧ 4 = 4 ∨ Rep X.v v (p + k) k ∧ 4 = 0 → (4 = 4 → k < 3) → arm ν X (p + k) - arm ν X p ≤ scale X p * mass 4 k v a b
    --> hk : 4 = 4 → k + 1 < 3
    --> ⊢ … ≤ … * ↑(if 4 = 0 then FMAX else FF (win 4 a b) (start (k + 1 + 4) (v % 2 ^ (k + 1 + 4)))) / 1048576
    · rw [h.1.low (by omega), win_eq (h.map (·) (·.le (by omega)))]
      --> ⊢ … ≤ scale X (p + (k + 1)) * ↑(cons true X.v (p + (k + 1))).toNat * 0.75 * ↑(if 4 = 0 then FMAX else FF (code 4 (X.word (p + (k + 1)))) …) / 1048576
      exact site_le M f h.1 (by omega)
    --> h : Rep X.v v (p + (k + 1)) (k + 1)
    --> ih : ∀ {v a b : ℕ}, Sees X v a b (p + k) (k + 4) ∧ 0 = 4 ∨ Rep X.v v (p + k) k ∧ 0 = 0 → (0 = 4 → k < 3) → arm ν X (p + k) - arm ν X p ≤ scale X p * mass 0 k v a b
    --> hk : 0 = 4 → k + 1 < 3
    --> ⊢ … ≤ … * ↑(if 0 = 0 then FMAX else FF (win 4 a b) (start (k + 1 + 0) (v % 2 ^ (k + 1 + 0)))) / 1048576
    · rw [h.low (by omega)]
      --> ⊢ … ≤ scale X (p + (k + 1)) * ↑(cons true X.v (p + (k + 1))).toNat * 0.75 * … / 1048576
      exact site_crude M f ..

theorem Tail.link {i : ℕ} (h : Tail ν X r (p + k) t)
    (s : Sees X v a b (p + k) (k + 4) ∧ e = 4 ∨ Rep X.v v (p + k) k ∧ e = 0) (hk : e = 4 → k < 3)
    (fit : grow e k v a b * 4096 ≤ ↑(T i % 4194304) ∧ mass e k v a b * 268435456 + 4095 ≤ ↑(T i / 4194304 % 4398046511104)) :
    Tail ν X r p (link t i) := by
  have := scale_pos f X p
  --> this : 0 < scale X p
  have := D_nonneg t
  --> this : 0 ≤ D t
  have l := link_le t fit
  --> l : grow e k v a b * D t + mass e k v a b ≤ D (A.link t i)
  generalize A.link t i = u at *
  --> u : ℕ;  l : grow e k v a b * D t + mass e k v a b ≤ D u  ⊢ Tail ν X r p u
  unfold Tail at h ⊢
  --> h : r ≤ arm ν X (p + k) + scale X (p + k) * D t  ⊢ r ≤ arm ν X p + scale X p * D u
  linear_combination h + mass_le M f s hk + scale X p * l + D t * grow_le f s

theorem Tail.crude {q : ℕ} (j : ℕ) (h : Tail ν X r (p + 12) t) (s : Rep X.v v q k) (e : q - j = p + 12 ∧ 12 + j ≤ k := by omega) :
    Tail ν X r p (A.link t (v / 2 ^ j % 4096 + 8192)) :=
  h.link M f (.inr ⟨e.1 ▸ (s.div j e.2).mod le_rfl, rfl⟩) (by simp) (and_assoc.2 (f.2.2.2.2.1.1 _ (Nat.mod_lt _ (by simp)))).1

theorem Tail.pair {q : ℕ} (j : ℕ) (h : Tail ν X r (p + 2) t) (s : Sees X v a b q k) (e : q - j = p + 2 ∧ 6 + j ≤ k := by omega) :
    Tail ν X r p (A.link t (v / 2 ^ j % 64 + T (a / 2 ^ j % 32 + b / 2 ^ j % 32 * 32 + 12288) % 65536)) := by
  replace s := e.1 ▸ s.map (· / 2 ^ j) (·.div j e.2)
  --> s : Sees X (v / 2 ^ j) (a / 2 ^ j) (b / 2 ^ j) (p + 2) 6
  generalize v / _ = v, a / _ = a, b / _ = b at s ⊢
  --> s : Sees X v a b (p + 2) 6
  --> ⊢ Tail ν X r p (A.link t (v % 64 + T (a % 32 + b % 32 * 32 + 12288) % 65536))
  have := f.2.2.2.2.1.2 (v % 64) (by omega) (a % 64) (by omega) (b % 64) (by omega)
  --> this : grow 4 2 (v % 64) (a % 64) (b % 64) * 4096 ≤ ↑(T (v % 64 + T (a % 64 % 32 + b % 64 % 32 * 32 + 12288) % 65536) % 4194304) ∧ mass 4 2 (v % 64) (a % 64) (b % 64) * 268435456 + 4095 ≤ ↑(T (v % 64 + T (a % 64 % 32 + b % 64 % 32 * 32 + 12288) % 65536) / 4194304 % 4398046511104)
  simp only [Nat.mod_mod_of_dvd _ (show 32 ∣ 64 by decide)] at this
  --> this : … ≤ ↑(T (v % 64 + T (a % 32 + b % 32 * 32 + 12288) % 65536) % 4194304) ∧ … ≤ ↑(T (v % 64 + T (a % 32 + b % 32 * 32 + 12288) % 65536) / 4194304 % 4398046511104)
  exact h.link M f (.inl ⟨s.map (· % 64) (·.mod le_rfl), rfl⟩) (by decide) this

-- Left out here: 19 repetitive declarations (sees, sees_le, sees_mono, …, ville).
end A
namespace A
open Finset Real Chance

/-- Logarithms are in units of 2^-40, and offset by 1024. -/
def E (l : ℕ) : ℝ := exp (l / 1099511627776 - 1024)

theorem E_pos (l : ℕ) : 0 < E l := exp_pos _

theorem E_mono {a b : ℕ} (h : a ≤ b) : E a ≤ E b := by unfold E; /-> ⊢ rexp (↑a / 1099511627776 - 1024) ≤ rexp (↑b / 1099511627776 - 1024) -/ gcongr

theorem E_add (a b : ℕ) : E (a + b) = E a * exp (b / 1099511627776) := by
  rw [E, E, ← exp_add, Nat.cast_add]
  --> ⊢ rexp ((↑a + ↑b) / 1099511627776 - 1024) = rexp (↑a / 1099511627776 - 1024 + ↑b / 1099511627776)
  congr 1
  --> ⊢ (↑a + ↑b) / 1099511627776 - 1024 = ↑a / 1099511627776 - 1024 + ↑b / 1099511627776
  ring

theorem E_sub (a b : ℕ) : E a * exp (-(b / 1099511627776)) ≤ E (a - b) := by
  rw [exp_neg, mul_inv_le_iff₀ (exp_pos _), ← E_add]
  --> ⊢ E a ≤ E (a - b + b)
  exact E_mono le_tsub_add

structure Ladder where
  (C K : ℕ → ℝ)
  zero : K 0 = 1
  succ (j) : K (j + 1) = 2 * K j - C j
  pos (j) : 0 ≤ C j
  mono : Monotone C
  lt (j) : C j < K j

namespace Ladder
variable (S : Ladder)

def sum (G : ℕ → ℝ) : ℕ → ℝ
  | 0 => G 0
  | j + 1 => sum G j + (S.K j - S.C j) * G (j + 1)

theorem sum_lin {G F : ℕ → ℝ} {j : ℕ} (a b : ℝ) (h : ∀ r ≤ j, G r = a * F r + b) : S.sum G j = a * S.sum F j + b * S.K j := by
  induction j with
  --> h : ∀ r ≤ 0, G r = a * F r + b  ⊢ S.sum G 0 = a * S.sum F 0 + b * S.K 0
  | zero => simp [sum, h, S.zero]
  --> ih : (∀ r ≤ j, G r = a * F r + b) → S.sum G j = a * S.sum F j + b * S.K j
  --> h : ∀ r ≤ j + 1, G r = a * F r + b  ⊢ S.sum G (j + 1) = a * S.sum F (j + 1) + b * S.K (j + 1)
  | succ j ih => rw [sum, sum, ih fun r _ => h r (by omega), h _ le_rfl, S.succ]; /-> ⊢ a * S.sum F j + b * S.K j + (S.K j - S.C j) * (a * F (j + 1) + b) = a * (S.sum F j + (S.K j - S.C j) * F (j + 1)) + b * (2 * S.K j - S.C j) -/ ring

theorem sum_mix (q : Fin 3 → ℝ) (G : Fin 3 → ℕ → ℝ) (j : ℕ) : S.sum (∑ c, q c * G c ·) j = ∑ c, q c * S.sum (G c) j := by
  induction j with
  --> ⊢ S.sum (fun x => ∑ c, q c * G c x) 0 = ∑ c, q c * S.sum (G c) 0
  | zero => rfl
  --> ih : S.sum (fun x => ∑ c, q c * G c x) j = ∑ c, q c * S.sum (G c) j
  --> ⊢ S.sum (fun x => ∑ c, q c * G c x) (j + 1) = ∑ c, q c * S.sum (G c) (j + 1)
  | succ j ih => rw [sum, ih]; simp only [sum, Fin.sum_univ_three]; /-> ⊢ q 0 * S.sum (G 0) j + q 1 * S.sum (G 1) j + q 2 * S.sum (G 2) j + (S.K j - S.C j) * (q 0 * G 0 (j + 1) + q 1 * G 1 (j + 1) + q 2 * G 2 (j + 1)) = q 0 * (S.sum (G 0) j + (S.K j - S.C j) * G 0 (j + 1)) + q 1 * (S.sum (G 1) j + (S.K j - S.C j) * G 1 (j + 1)) + q 2 * (S.sum (G 2) j + (S.K j - S.C j) * G 2 (j + 1)) -/ ring

/-- `f d r acc` is the payment of a particle of rank `r` at level `j`, in a state of mass `x`. -/
def Val (n j : ℕ) (f : Draw → ℕ → ℕ → ℕ) (x : ℝ) : Prop :=
  ∃ G : ℕ → ℝ, (∀ r, 0 ≤ G r ∧ G r ≤ 1) ∧ min x (S.C j) + S.sum G j ≤ S.K j ∧ ∀ r ≤ j, ∀ acc : ℕ, Ok n (f · r acc) (acc * G r)

variable {S} {n j : ℕ} {f : Draw → ℕ → ℕ → ℕ} {x : ℝ}

theorem value_pos (S : Ladder) (x : ℝ) : 0 < 1 - min x (S.C 0) := by linarith [S.lt 0, S.zero, min_le_right x (S.C 0)]

theorem Val.main (h : S.Val n 0 f x) (acc : ℕ) : Ok n (f · 0 acc) (acc * (1 - min x (S.C 0))) := by
  obtain ⟨G, -, a, b⟩ := h
  --> G : ℕ → ℝ;  a : min x (S.C 0) + S.sum G 0 ≤ S.K 0
  --> b : ∀ r ≤ 0, ∀ (acc : ℕ), Ok n (fun x => ↑(f x r acc)) (↑acc * G r)
  rw [sum, S.zero] at a
  --> a : min x (S.C 0) + G 0 ≤ 1
  exact (b 0 le_rfl acc).mono (by gcongr; /-> ⊢ G 0 ≤ 1 - min x (S.C 0) -/ linarith)

theorem Val.of_main (p : 0 ≤ x) (h : ∀ acc : ℕ, Ok n (f · 0 acc) (acc * (1 - min x (S.C 0)))) : S.Val n 0 f x :=
  ⟨fun _ => 1 - min x (S.C 0), fun _ => ⟨(S.value_pos x).le, by simp [p, S.pos]⟩, by simp [sum, S.zero], by simpa⟩

theorem keep_pos (S : Ladder) (j : ℕ) : 0 < 1 - S.C j / S.K j := sub_pos.2 ((div_lt_one ((S.pos j).trans_lt (S.lt j))).2 (S.lt j))

theorem Val.quit {f : ℕ → ℕ} (h : ∀ acc : ℕ, f acc ≤ acc * (1 - S.C j / S.K j)) : S.Val n j (fun _ _ acc => f acc) x := by
  have p := (S.pos j).trans_lt (S.lt j)
  --> p : 0 < S.K j
  refine ⟨fun _ => 1 - S.C j / S.K j, fun _ => ⟨(S.keep_pos j).le, sub_le_self _ (div_nonneg (S.pos j) p.le)⟩, ?_,
    fun _ _ acc => (Ok.const ..).mono (h acc)⟩
  --> ⊢ min x (S.C j) + S.sum (fun x => 1 - S.C j / S.K j) j ≤ S.K j
  grw [S.sum_lin (F := 0) 0 (1 - S.C j / S.K j) (by simp), min_le_right]
  --> ⊢ S.C j + (0 * S.sum 0 j + (1 - S.C j / S.K j) * S.K j) ≤ S.K j
  exact le_of_eq (by field)

theorem Val.split (h : S.Val n (j + 1) f x) : S.Val (n + 1) j (fun d r acc => f d r (f (part d n) (j + 1) acc)) x := by
  obtain ⟨G, g, a, b⟩ := h
  --> G : ℕ → ℝ;  g : ∀ (r : ℕ), 0 ≤ G r ∧ G r ≤ 1;  a : min x (S.C (j + 1)) + S.sum G (j + 1) ≤ S.K (j + 1)
  --> b : ∀ r ≤ j + 1, ∀ (acc : ℕ), Ok n (fun x => ↑(f x r acc)) (↑acc * G r)
  obtain ⟨p, q⟩ := g (j + 1)
  --> p : 0 ≤ G (j + 1);  q : G (j + 1) ≤ 1
  refine ⟨(G (j + 1) * G ·), fun r => ⟨mul_nonneg p (g r).1, mul_le_one₀ q (g r).1 (g r).2⟩, ?_, fun r h acc =>
    (Ok.sub (b _ le_rfl acc) (b r (by omega)) (g r).1).mono (mul_assoc ..).le⟩
  --> ⊢ min x (S.C j) + S.sum (fun x => G (j + 1) * G x) j ≤ S.K j
  rw [S.sum_lin (F := G) (G (j + 1)) 0 (by simp)]
  --> ⊢ min x (S.C j) + (G (j + 1) * S.sum G j + 0 * S.K j) ≤ S.K j
  grw [← S.mono j.le_succ, sum, S.succ] at a
  --> a : min x (S.C j) + (S.sum G j + (S.K j - S.C j) * G (j + 1)) ≤ 2 * S.K j - S.C j
  have := S.lt j
  --> this : S.C j < S.K j
  linear_combination G (j + 1) * a + mul_le_mul_of_nonneg_left (min_le_right x (S.C j)) (sub_nonneg.2 q) + (1 - G (j + 1)) ^ 2 * this.le

theorem Val.dead {l : ℕ} (h : S.Val n l f x) (hx : x ≤ S.C l) (hl : l ≤ j) :
    S.Val n j (fun d r acc => if l < r then acc else f d r acc) x := by
  obtain ⟨G, g, a, b⟩ := h
  --> G : ℕ → ℝ;  g : ∀ (r : ℕ), 0 ≤ G r ∧ G r ≤ 1;  a : min x (S.C l) + S.sum G l ≤ S.K l
  --> b : ∀ r ≤ l, ∀ (acc : ℕ), Ok n (fun x => ↑(f x r acc)) (↑acc * G r)
  refine ⟨fun r => if l < r then 1 else G r, fun r => by dsimp only; split <;> simp [g], ?_, fun r _ acc => ?_⟩
  --> ⊢ min x (S.C j) + S.sum (fun r => if l < r then 1 else G r) j ≤ S.K j
  · grw [min_le_left]
    --> ⊢ x + S.sum (fun r => if l < r then 1 else G r) j ≤ S.K j
    induction j, hl using Nat.le_induction with
    --> ⊢ x + S.sum (fun r => if l < r then 1 else G r) l ≤ S.K l
    | base => rw [S.sum_lin (F := G) 1 0 fun r h => by simp [h.not_gt]]; /-> ⊢ x + (1 * S.sum G l + 0 * S.K l) ≤ S.K l -/ simpa [hx] using a
    --> h : l ≤ j;  ih : x + S.sum (fun r => if l < r then 1 else G r) j ≤ S.K j
    --> ⊢ x + S.sum (fun r => if l < r then 1 else G r) (j + 1) ≤ S.K (j + 1)
    | succ j h ih => rw [sum, S.succ, if_pos (by omega)]; /-> ⊢ x + (S.sum (fun r => if l < r then 1 else G r) j + (S.K j - S.C j) * 1) ≤ 2 * S.K j - S.C j -/ linarith
  --> r : ℕ;  x✝ : r ≤ j;  acc : ℕ
  --> ⊢ Ok n (fun x => ↑(… x r acc)) (↑acc * (fun r => if l < r then 1 else G r) r)
  · dsimp only
    --> ⊢ Ok n (fun x => ↑(if l < r then acc else f x r acc)) (↑acc * if l < r then 1 else G r)
    split
    --> h✝ : l < r  ⊢ Ok n (fun x => ↑acc) (↑acc * 1)
    exacts [(Ok.const ..).mono (mul_one _).ge, b r (by omega) acc]

theorem Val.step {q lost : ℕ} {f : Fin 3 → Draw → ℕ → ℕ → ℕ} {y : Fin 3 → ℝ} (h : ∀ c, S.Val n j (f c) (y c)) (hy : ∀ c, y c ≤ S.C j)
    (hx : x ≤ lost / 1099511627776 * (S.K j - S.C j) + ∑ c : Fin 3, pr q c / 131072 * y c) :
    S.Val (n + 1) j (fun d r acc => f (pick q (randint d n 131072)) d r (acc - (acc / 1099511627776 + 1) * lost)) x := by
  choose G g a b using h
  --> G : Fin 3 → ℕ → ℝ;  g : ∀ (c : Fin 3) (r : ℕ), 0 ≤ G c r ∧ G c r ≤ 1
  --> a : ∀ (c : Fin 3), min (y c) (S.C j) + S.sum (G c) j ≤ S.K j
  --> b : ∀ (c : Fin 3), ∀ r ≤ j, ∀ (acc : ℕ), Ok n (fun x => ↑(f c x r acc)) (↑acc * G c r)
  have mean {F : Fin 3 → ℝ} {t} (h : ∀ c, F c ≤ t) : ∑ c : Fin 3, pr q c / 131072 * F c ≤ t := by
    grw [h, ← sum_mul, sum_pr, one_mul]
  replace a := mean a
  --> a : ∑ c, ↑(pr q ↑c) / 131072 * (min (y c) (S.C j) + S.sum (G c) j) ≤ S.K j
  simp only [min_eq_left (hy _), mul_add, sum_add_distrib, ← S.sum_mix] at a
  --> a : ∑ x, ↑(pr q ↑x) / 131072 * y x + S.sum (fun x => ∑ c, ↑(pr q ↑c) / 131072 * G c x) j ≤ S.K j
  have g0 (r) : 0 ≤ ∑ c : Fin 3, pr q c / 131072 * G c r := sum_nonneg fun c _ => mul_nonneg (by positivity) (g c r).1
  have p : (0 : ℝ) ≤ lost / 1099511627776 := by positivity
  refine ⟨(max 0 (1 - lost / 1099511627776 : ℝ) * ∑ c : Fin 3, pr q c / 131072 * G c ·),
    fun r => ⟨mul_nonneg (le_max_left ..) (g0 r), mul_le_one₀ (by simpa using p) (g0 r) (mean (g · r |>.2))⟩, ?_, fun r h acc => ?_⟩
  --> ⊢ min x (S.C j) + S.sum (fun x => max 0 (1 - ↑lost / 1099511627776) * ∑ c, ↑(pr q ↑c) / 131072 * G c x) j ≤ S.K j
  · rw [S.sum_lin _ 0 fun _ _ => (add_zero _).symm]
    --> ⊢ min x (S.C j) + (max 0 (1 - ↑lost / 1099511627776) * S.sum (fun x => ∑ c, ↑(pr q ↑c) / 131072 * G c x) j + 0 * S.K j) ≤ S.K j
    generalize (lost / _ : ℝ) = t at *
    --> t : ℝ;  hx : x ≤ t * (S.K j - S.C j) + ∑ c, ↑(pr q ↑c) / 131072 * y c;  p : 0 ≤ t
    --> ⊢ min x (S.C j) + (max 0 (1 - t) * S.sum (fun x => ∑ c, ↑(pr q ↑c) / 131072 * G c x) j + 0 * S.K j) ≤ S.K j
    obtain k | k := le_total (1 - t) 0
    --> k : 1 - t ≤ 0
    · simp [max_eq_left k, (S.lt j).le]
    --> k : 0 ≤ 1 - t
    grw [max_eq_right k, min_le_left]
    --> ⊢ x + ((1 - t) * S.sum (fun x => ∑ c, ↑(pr q ↑c) / 131072 * G c x) j + 0 * S.K j) ≤ S.K j
    linear_combination hx + (1 - t) * a + t * mean hy
  --> r : ℕ;  h : r ≤ j;  acc : ℕ
  --> ⊢ Ok (n + 1) (fun x => ↑(… x r acc)) (↑acc * (fun x => max 0 (1 - ↑lost / 1099511627776) * ∑ c, ↑(pr q ↑c) / 131072 * G c x) r)
  refine (Ok.step (fun c => b c r h _) fun c => mul_nonneg (by positivity) (g c r).1).mono ?_
  --> ⊢ ∑ c, ↑(pr q ↑c) / 131072 * (↑… * G c r) ≤ ↑acc * …
  simp only [mul_left_comm (_ / (131072 : ℝ)), ← mul_sum]
  --> ⊢ … * ∑ i, ↑(pr q ↑i) / 131072 * G i r ≤ ↑acc * (max 0 (1 - ↑lost / 1099511627776) * ∑ c, ↑(pr q ↑c) / 131072 * G c r)
  rw [← mul_assoc]
  --> ⊢ … ≤ ↑acc * max 0 (1 - ↑lost / 1099511627776) * ∑ c, ↑(pr q ↑c) / 131072 * G c r
  refine mul_le_mul_of_nonneg_right ?_ (g0 r)
  --> ⊢ ↑(acc - (acc / 1099511627776 + 1) * lost) ≤ ↑acc * max 0 (1 - ↑lost / 1099511627776)
  obtain k | k := le_total acc ((acc / 1099511627776 + 1) * lost)
  --> k : acc ≤ (acc / 1099511627776 + 1) * lost
  · rw [Nat.sub_eq_zero_of_le k, Nat.cast_zero]
    --> ⊢ 0 ≤ ↑acc * max 0 (1 - ↑lost / 1099511627776)
    positivity
  --> k : (acc / 1099511627776 + 1) * lost ≤ acc
  have : (acc : ℝ) ≤ 1099511627776 * ↑(acc / 1099511627776 + 1) := by norm_cast; /-> ⊢ acc ≤ 1099511627776 * (acc / 1099511627776 + 1) -/ omega
  grw [← le_max_right, Nat.cast_sub k, Nat.cast_mul]
  --> ⊢ ↑acc - ↑(acc / 1099511627776 + 1) * ↑lost ≤ ↑acc * (1 - ↑lost / 1099511627776)
  linear_combination lost / 1099511627776 * this

/-- A change of stake that is fair at both ends of an interval is fair inside it. -/
theorem trade (S : Ladder) {u w v B : ℝ} (h1 : 1 ≤ v) (h2 : v ≤ B) :
    min ((1 - w) / (1 - min u (S.C 0))) ((1 - w * B) / (1 - min (u * B) (S.C 0))) * (1 - min (u * v) (S.C 0)) ≤ 1 - min (w * v) (S.C 0) := by
  generalize e : min (_ / _ : ℝ) _ = t
  --> t : ℝ;  e : min ((1 - w) / (1 - min u (S.C 0))) ((1 - w * B) / (1 - min (u * B) (S.C 0))) = t
  --> ⊢ t * (1 - min (u * v) (S.C 0)) ≤ 1 - min (w * v) (S.C 0)
  obtain k | k := le_total t 0
  --> k : t ≤ 0
  · exact (mul_nonpos_of_nonpos_of_nonneg k (S.value_pos _).le).trans (S.value_pos _).le
  --> k : 0 ≤ t
  obtain ⟨a, b⟩ := le_min_iff.1 e.ge
  --> a : t ≤ (1 - w) / (1 - min u (S.C 0));  b : t ≤ (1 - w * B) / (1 - min (u * B) (S.C 0))
  rw [le_div_iff₀ (S.value_pos _)] at a b
  --> a : t * (1 - min u (S.C 0)) ≤ 1 - w;  b : t * (1 - min (u * B) (S.C 0)) ≤ 1 - w * B
  obtain ⟨p, q, hp, hq, s, rfl⟩ := Icc_subset_segment (𝕜 := ℝ) ⟨h1, h2⟩
  --> p q : ℝ;  hp : 0 ≤ p;  hq : 0 ≤ q;  s : p + q = 1;  h1 : 1 ≤ p • 1 + q • B;  h2 : p • 1 + q • B ≤ B
  --> ⊢ t * (1 - min (u * (p • 1 + q • B)) (S.C 0)) ≤ 1 - min (w * (p • 1 + q • B)) (S.C 0)
  simp only [smul_eq_mul]
  --> ⊢ t * (1 - min (u * (p * 1 + q * B)) (S.C 0)) ≤ 1 - min (w * (p * 1 + q * B)) (S.C 0)
  have : p * min u (S.C 0) + q * min (u * B) (S.C 0) ≤ min (u * (p * 1 + q * B)) (S.C 0) :=
    le_min (by grw [min_le_left, min_le_left]; linarith) (by grw [min_le_right, min_le_right, ← add_mul, s, one_mul])
  grw [← this, min_le_left (w * _)]
  --> ⊢ t * (1 - (p * min u (S.C 0) + q * min (u * B) (S.C 0))) ≤ 1 - w * (p * 1 + q * B)
  linear_combination p * a + q * b + (1 - t) * s

end Ladder
end A

end
end

section -- U.Step



/-! The program for the upper bound plays the game of `A.Up`. -/
noncomputable section
namespace A
open Real Chance
open Numerics hiding upd

theorem upd_eq (v m k : ℕ) : Numerics.upd v m k 0 0 0 0 0 0 0 0 0 0 = uw v m k := by
  simp -zeta only [uw, andC, Nat.reducePow, Nat.reduceAdd]
  rfl

theorem get_eq (i : ℕ) : Numerics.get … (96 numbers)  i = T i := (rfl)

theorem link_eq (t i : ℕ) : link t i =
    if t < 2199023255552 then (t * (T i % 4194304) + T i / 4194304 % 4398046511104) / 4096 else slow (t / 1) (T i / 1) 0 0 0 0 0 0 0 0 0 0 := (rfl)

irreducible_def hops (t : ℕ) (l : List ℕ) : ℕ := l.foldr (fun i t => hop t (T i) … (40 numbers) ) t

irreducible_def links (t : ℕ) (l : List ℕ) : ℕ := l.foldr (fun i t => link t i) t

irreducible_def trail (t : ℕ) (l : List ℕ) : ℕ := (l.tails.map (hops t)).sum

theorem hop_eq (t i l) : hop (hops t l) (T i) … (40 numbers)  = hops t (i :: l) ∧ link (links t l) i = links t (i :: l) ∧
    trail t l + hops t (i :: l) = trail t (i :: l) := by
  refine ⟨by rw [hops_def, hops_def, List.foldr_cons], by rw [links_def, links_def, List.foldr_cons], ?_⟩
  --> ⊢ trail t l + hops t (i :: l) = trail t (i :: l)
  simp [trail_def, add_comm]

theorem hop_nil (t) : hops t [] = t ∧ links t [] = t ∧ trail t [] = t := by simp [hops_def, links_def, trail_def]

theorem hop_one (a b c i) : hop (distant a b c 0 0 0 0 0 0 0 0 0 0 0 0 0 0 0 0 0 0 0 0) (T i) … (40 numbers)  = hops (distant a b c 0 0 0 0 0 0 0 0 0 0 0 0 0 0 0 0 0 0 0 0) [i] ∧
    link (distant a b c 0 0 0 0 0 0 0 0 0 0 0 0 0 0 0 0 0 0 0 0) i = links (distant a b c 0 0 0 0 0 0 0 0 0 0 0 0 0 0 0 0 0 0 0 0) [i] := by
  simp only [← (hop_eq ..).1, ← (hop_eq ..).2.1, hop_nil, and_self]

theorem trail_one (t i) : t + hops t [i] = trail t [i] := by rw [← (hop_eq ..).2.2, (hop_nil t).2.2]

theorem links_eq (t) : ∀ l, trail t l < 2199023255552 → links t l = hops t l ∧ hops t l < 2199023255552
  | [] => by simp [hop_nil]
  | i :: l => by
    --> ⊢ trail t (i :: l) < 2199023255552 → links t (i :: l) = hops t (i :: l) ∧ hops t (i :: l) < 2199023255552
    obtain ⟨a, b, c⟩ := hop_eq t i l
    --> a : hop (hops t l) (T i) … (40 numbers)  = hops t (i :: l)
    --> b : link (links t l) i = links t (i :: l);  c : trail t l + hops t (i :: l) = trail t (i :: l)
    intro h
    --> h : trail t (i :: l) < 2199023255552
    rw [← c] at h
    --> h : trail t l + hops t (i :: l) < 2199023255552
    obtain ⟨e, k⟩ := links_eq t l (le_self_add.trans_lt h)
    --> e : links t l = hops t l;  k : hops t l < 2199023255552
    refine ⟨?_, le_add_self.trans_lt h⟩
    --> ⊢ links t (i :: l) = hops t (i :: l)
    simp only [← a, ← b, e, hop, link_eq, if_pos k, Nat.mod_eq_of_lt k]

theorem alarm_eq {l s t a b} (h : alarm l (hops s a) (hops t b) (trail s a) (trail t b) 0 0 0 0 0 0 0 0 0 0 = 0) :
    (l + total (links s a) (links t b) 0 0 0 0 0 0 0 0 0 0 * 16777216 + 4294967295 - CALM) / 4294967296 = 0 := by
  simp only [alarm, total, zero_eq] at h ⊢
  --> h : (if trail s a + trail t b < 2199023255552 then (l + lgm (hops s a + hops t b + 65536) 0 0 0 0 0 0 0 0 0 0 * 16777216 + 4294967295 - CALM) / 4294967296 else 1) = 0
  --> ⊢ (l + (if links s a + links t b < 4503599627370496 then lgm (links s a + links t b + 65536) 0 0 0 0 0 0 0 0 0 0 else max (max (lg (links s a) 0 0 0 0 0 0 0 0 0 0) (lg (links t b) 0 0 0 0 0 0 0 0 0 0)) 67108864 + 72000) * 16777216 + 4294967295 - CALM) / 4294967296 = 0
  split_ifs at h with k
  --> k : trail s a + trail t b < 2199023255552
  --> h : (l + lgm (hops s a + hops t b + 65536) 0 0 0 0 0 0 0 0 0 0 * 16777216 + 4294967295 - CALM) / 4294967296 = 0
  obtain ⟨e, x⟩ := links_eq s a (le_self_add.trans_lt k)
  --> e : links s a = hops s a;  x : hops s a < 2199023255552
  obtain ⟨f, y⟩ := links_eq t b (le_add_self.trans_lt k)
  --> f : links t b = hops t b;  y : hops t b < 2199023255552
  rw [e, f, if_pos ((Nat.add_lt_add x y).trans (by decide)), h]

theorem brief_eq {q lw k00 k01 k02 k03 k04 k10 k11 k12 k13 k14 k20 k21 k22 k23 k24 xa0 xa1 xa2 xa3 xa4 xb0 xb1 xb2 xb3 xb4 yv0 yv1 yv2 yv3 yv4 ya0 ya1 ya2 ya3 ya4 yb0 yb1 yb2 yb3 yb4 : ℕ} (h : brief q lw k00 k01 k02 k03 k04 k10 k11 k12 k13 k14 k20 k21 k22 k23 k24 xa0 xa1 xa2 xa3 xa4 xb0 xb1 xb2 xb3 xb4 yv0 yv1 yv2 yv3 yv4 ya0 ya1 ya2 ya3 ya4 yb0 yb1 yb2 yb3 yb4 … (60 numbers)  = 0) : levels 0 0 q lw k00 k01 k02 k03 k04 k10 k11 k12 k13 k14 k20 k21 k22 k23 k24 xa0 xa1 xa2 xa3 xa4 xb0 xb1 xb2 xb3 xb4 yv0 yv1 yv2 yv3 yv4 ya0 ya1 ya2 ya3 ya4 yb0 yb1 yb2 yb3 yb4 0 0 0 0 0 0 0 0 0 0 = 0 := by
  simp (maxSteps := 100000000) only [brief, zero_eq, get_eq, hop_eq, hop_one, trail_one, Nat.add_eq_zero_iff] at h
  simp (maxSteps := 100000000) only [levels, level, whole, rest, zero_eq, Nat.not_lt_zero, if_false, fast, near, six, get_eq, ← link_eq, hop_eq, hop_one, Nat.zero_div, Nat.reduceAdd, if_true,
    alarm_eq h.1.1, alarm_eq h.1.2, alarm_eq h.2]
  --> ⊢ summary 0 0 0 0 0 0 0 0 0 0 0 0 0 = 0
  rfl

irreducible_def runU (n : ℕ) (d : Draw) (r j acc q b aux lw : ℕ) (X Y : Arm) : ℕ := run n d r j acc q b aux lw (wd X.v 0) (wd X.v 1) (wd X.v 2) (wd X.v 3) (wd X.v 4) (wd (X.m 0) 0) (wd (X.m 0) 1) (wd (X.m 0) 2) (wd (X.m 0) 3) (wd (X.m 0) 4) (wd (X.m 1) 0) (wd (X.m 1) 1) (wd (X.m 1) 2) (wd (X.m 1) 3) (wd (X.m 1) 4) (wd Y.v 0) (wd Y.v 1) (wd Y.v 2) (wd Y.v 3) (wd Y.v 4) (wd (Y.m 0) 0) (wd (Y.m 0) 1) (wd (Y.m 0) 2) (wd (Y.m 0) 3) (wd (Y.m 0) 4) (wd (Y.m 1) 0) (wd (Y.m 1) 1) (wd (Y.m 1) 2) (wd (Y.m 1) 3) (wd (Y.m 1) 4) 0 0 0 0 0 0 0 0

irreducible_def lev (dx dy q lw : ℕ) (X Y : Arm) : ℕ :=
  levels dx dy q lw (X.kw 300 0 0) (X.kw 300 0 1) (X.kw 300 0 2) (X.kw 300 0 3) (X.kw 300 0 4) (X.kw 300 1 0) (X.kw 300 1 1) (X.kw 300 1 2) (X.kw 300 1 3) (X.kw 300 1 4) (X.kw 300 2 0) (X.kw 300 2 1) (X.kw 300 2 2) (X.kw 300 2 3) (X.kw 300 2 4) (wd (X.m 0) 0) (wd (X.m 0) 1) (wd (X.m 0) 2) (wd (X.m 0) 3) (wd (X.m 0) 4) (wd (X.m 1) 0) (wd (X.m 1) 1) (wd (X.m 1) 2) (wd (X.m 1) 3) (wd (X.m 1) 4) (wd Y.v 0) (wd Y.v 1) (wd Y.v 2) (wd Y.v 3) (wd Y.v 4) (wd (Y.m 0) 0) (wd (Y.m 0) 1) (wd (Y.m 0) 2) (wd (Y.m 0) 3) (wd (Y.m 0) 4) (wd (Y.m 1) 0) (wd (Y.m 1) 1) (wd (Y.m 1) 2) (wd (Y.m 1) 3) (wd (Y.m 1) 4) 0 0 0 0 0 0 0 0 0 0

irreducible_def early (q lw : ℕ) (X Y : Arm) : ℕ :=
  brief q lw (X.kw 300 0 0) (X.kw 300 0 1) (X.kw 300 0 2) (X.kw 300 0 3) (X.kw 300 0 4) (X.kw 300 1 0) (X.kw 300 1 1) (X.kw 300 1 2) (X.kw 300 1 3) (X.kw 300 1 4) (X.kw 300 2 0) (X.kw 300 2 1) (X.kw 300 2 2) (X.kw 300 2 3) (X.kw 300 2 4) (wd (X.m 0) 0) (wd (X.m 0) 1) (wd (X.m 0) 2) (wd (X.m 0) 3) (wd (X.m 0) 4) (wd (X.m 1) 0) (wd (X.m 1) 1) (wd (X.m 1) 2) (wd (X.m 1) 3) (wd (X.m 1) 4) (wd Y.v 0) (wd Y.v 1) (wd Y.v 2) (wd Y.v 3) (wd Y.v 4) (wd (Y.m 0) 0) (wd (Y.m 0) 1) (wd (Y.m 0) 2) (wd (Y.m 0) 3) (wd (Y.m 0) 4) (wd (Y.m 1) 0) (wd (Y.m 1) 1) (wd (Y.m 1) 2) (wd (Y.m 1) 3) (wd (Y.m 1) 4) … (60 numbers) 

theorem early_eq {q lw X Y} (h : early q lw X Y = 0) : lev 0 0 q lw X Y = 0 := by
  rw [lev_def]
  exact brief_eq ((early_def ..).symm.trans h)

irreducible_def kidLevel (b : ℕ) (c : Fin 3) : ℕ := b / 262144 - (if c.val = 0 then b else if c.val = 1 then b / 64 else b / 4096) % 64

irreducible_def kidWeight (q lw : ℕ) (X : Arm) (c : Fin 3) : ℕ := lw + lq (pr q c) … (40 numbers)  + (X.carry 300 c 0).toNat * 1524246769572 - LL

irreducible_def leak (lw : ℕ) (Y : Arm) : ℕ :=
  let r := if wd Y.v 4 % 2 = 0 then 1 else roughly lw (wd Y.v 0) (wd Y.v 1) (wd Y.v 2) (wd Y.v 3) (wd Y.v 4) 0 0 0 0 0 0 0 0 0 0
  if r = 0 then drop lw (wd Y.v 0) (wd Y.v 1) (wd Y.v 2) (wd Y.v 3) (wd Y.v 4) (wd (Y.m 0) 0) (wd (Y.m 0) 1) (wd (Y.m 0) 2) (wd (Y.m 0) 3) (wd (Y.m 0) 4) (wd (Y.m 1) 0) (wd (Y.m 1) 1) (wd (Y.m 1) 2) (wd (Y.m 1) 3) (wd (Y.m 1) 4) 0 0 0 0 0 0 0 0 0 0 else r

theorem run_eq (n j q' b' aux lw : ℕ) (X Y : Arm) : ∃ (q b goal : ℕ) (a : Fin 3 → ℕ),
    (q' = q ∧ b' = b + 1 ∨ ∃ dx dy, lev dx dy q lw X Y = b) ∧ ∀ d r acc c, pick q (randint d n 131072) = c → runU n d r j acc q' b' aux lw X Y =
    if n = 0 ∨ goal = 1 then quit acc j 0 0 0 0 0 0 0 0 0 0 0 0 0 0 0 0 0 0 0 0
    else if goal ≠ 0 ∧ j = 0 then
      if goal = 2 then pay acc lw goal (wd X.v 0) (wd X.v 1) (wd X.v 2) (wd X.v 3) (wd X.v 4) (wd (X.m 0) 0) (wd (X.m 0) 1) (wd (X.m 0) 2) (wd (X.m 0) 3) (wd (X.m 0) 4) (wd (X.m 1) 0) (wd (X.m 1) 1) (wd (X.m 1) 2) (wd (X.m 1) 3) (wd (X.m 1) 4) (wd Y.v 0) (wd Y.v 1) (wd Y.v 2) (wd Y.v 3) (wd Y.v 4) (wd (Y.m 0) 0) (wd (Y.m 0) 1) (wd (Y.m 0) 2) (wd (Y.m 0) 3) (wd (Y.m 0) 4) (wd (Y.m 1) 0) (wd (Y.m 1) 1) (wd (Y.m 1) 2) (wd (Y.m 1) 3) (wd (Y.m 1) 4) 0 0 0 0 0 0 0 0 0 0 0 0 0 0 0 0 0 0 0 0 else runU (n - 1) d 0 0 (pay acc lw goal (wd X.v 0) (wd X.v 1) (wd X.v 2) (wd X.v 3) (wd X.v 4) (wd (X.m 0) 0) (wd (X.m 0) 1) (wd (X.m 0) 2) (wd (X.m 0) 3) (wd (X.m 0) 4) (wd (X.m 1) 0) (wd (X.m 1) 1) (wd (X.m 1) 2) (wd (X.m 1) 3) (wd (X.m 1) 4) (wd Y.v 0) (wd Y.v 1) (wd Y.v 2) (wd Y.v 3) (wd Y.v 4) (wd (Y.m 0) 0) (wd (Y.m 0) 1) (wd (Y.m 0) 2) (wd (Y.m 0) 3) (wd (Y.m 0) 4) (wd (Y.m 1) 0) (wd (Y.m 1) 1) (wd (Y.m 1) 2) (wd (Y.m 1) 3) (wd (Y.m 1) 4) 0 0 0 0 0 0 0 0 0 0 0 0 0 0 0 0 0 0 0 0) 0 0 aux goal X Y
    else if j < b / 262144 then
      runU (n - 1) d r (j + 1) (runU (n - 1) (part d n) (j + 1) (j + 1) acc q (b + 1) aux lw X Y) q (b + 1) aux lw X Y
    else
      let left := acc - (acc / 1099511627776 + 1) * leak (lw - j * 762123384785) Y
      if kidLevel b c < r then left else runU (n - 1) d r (kidLevel b c) left 0 0 (a c) (kidWeight q lw X c)
        (if a c % 2 = 0 then X.upd 300 c else Y.push c (X.carry 300 c 0)) (if a c % 2 = 0 then Y.push c (X.carry 300 c 0) else X.upd 300 c) := by
  obtain ⟨q, hq⟩ : ∃ q, (if b' = 0 then big (X.kw 300 0 0) (X.kw 300 0 1) (X.kw 300 0 2) (X.kw 300 1 0) (X.kw 300 1 1) (X.kw 300 1 2) (X.kw 300 2 0) (X.kw 300 2 1) (X.kw 300 2 2) (wd X.v 0) (wd X.v 1) (wd X.v 2) (wd (X.m 0) 0) (wd (X.m 0) 1) (wd (X.m 0) 2) (wd (X.m 1) 0) (wd (X.m 1) 1) (wd (X.m 1) 2) (wd Y.v 0) (wd Y.v 1) (wd Y.v 2) (wd (Y.m 0) 0) (wd (Y.m 0) 1) (wd (Y.m 0) 2) (wd (Y.m 1) 0) (wd (Y.m 1) 1) (wd (Y.m 1) 2) aux … (60 numbers)  else q') = q := ⟨_, rfl⟩
  obtain ⟨t, ht⟩ : ∃ t, (if b' = 0 ∧ j = 0 then early q lw X Y else 1) = t := ⟨_, rfl⟩
  obtain ⟨b, hb⟩ : ∃ b, (if b' ≠ 0 then b' - 1 else if t = 0 then t else
    lev (depth lw (wd X.v 0) (wd X.v 1) (wd X.v 2) (wd X.v 3) (wd X.v 4) … (40 numbers) ) (depth lw (wd Y.v 0) (wd Y.v 1) (wd Y.v 2) (wd Y.v 3) (wd Y.v 4) … (40 numbers) ) q lw X Y) = b := ⟨_, rfl⟩
  refine ⟨q, b, Numerics.stop n lw j (leak (lw - j * 762123384785) Y) (wd X.v 0) (wd X.v 1) (wd Y.v 0) (wd Y.v 1) … (90 numbers) ,
    fun c => nxt q c aux (wd X.v 0) (wd X.v 1) (wd X.v 2) (wd X.v 3) (wd X.v 4) (wd Y.v 0) (wd Y.v 1) (wd Y.v 2) (wd Y.v 3) (wd Y.v 4) … (60 numbers) , ?_, fun d r acc c hc => ?_⟩
  --> ⊢ q' = q ∧ b' = b + 1 ∨ ∃ dx dy, lev dx dy q lw X Y = b
  · split_ifs at hb with k l
    --> k : b' ≠ 0;  hb : b' - 1 = b
    · exact .inl ⟨by rwa [if_neg k] at hq, by clear * - k hb; /-> ⊢ b' = b + 1 -/ omega⟩
    --> k : ¬b' ≠ 0;  l : t = 0;  hb : t = b
    · split_ifs at ht
      --> h✝ : b' = 0 ∧ j = 0;  ht : early q lw X Y = t
      exacts [.inr ⟨_, _, (early_eq (ht.trans l)).trans (l.symm.trans hb)⟩, (one_ne_zero (ht.trans l)).elim]
    --> k : ¬b' ≠ 0;  l : ¬t = 0
    --> hb : lev (depth lw (wd X.v 0) (wd X.v 1) (wd X.v 2) (wd X.v 3) (wd X.v 4) … (40 numbers) ) (depth lw (wd Y.v 0) (wd Y.v 1) (wd Y.v 2) (wd Y.v 3) (wd Y.v 4) … (40 numbers) ) q lw X Y = b
    · exact .inr ⟨_, _, hb⟩
  --> d : Draw;  r acc : ℕ;  c : Fin 3;  hc : pick q (randint d n 131072) = c  ⊢ (long)
  rw [runU_def, run.eq_def]
  simp +instances (maxSteps := 100000000) (disch := decide) only [zero_eq, hq, ← early_def, ← lev_def, ht, hb, ← pr0.eq_1, ← pr1.eq_1,
    ← pr.eq_1, fold_pick, hc, plane_two, kw_pick, upd_eq, uw_last, uw_next, Nat.reduceMul, Nat.reduceAdd, Nat.reduceSub, Arm.kw_div,
    Arm.kw_mod, runU_def, leak_def, kidLevel_def, kidWeight_def, v_ite, m_ite, Arm.m_upd, Arm.m_push, v_push, wd_v, wd_a, wd_b, wd_pos]

end A

end
end

section -- U.Arm


/-! The program's evaluation of the a priori bound. -/
noncomputable section
namespace A
open Real Chance
open Numerics hiding upd

theorem lgm_le (f : Facts) (x : ℕ) : (x + 1) / 65536 ≤ Ei (lgm x 0 0 0 0 0 0 0 0 0 0) := by
  rw [lgm]
  simp only [zero_eq, get_eq]
  --> ⊢ (↑x + 1) / 65536 ≤ Ei (if x < 2097152 then T (x / 512) else lgm (x / 32) 0 0 0 0 0 0 0 0 0 0 + 227131)
  have k (n : ℕ) (h : 0 < n) : (x + 1 : ℝ) ≤ n * (↑(x / n) + 1) := mod_cast Nat.lt_mul_div_succ x h
  split
  --> h✝ : x < 2097152  ⊢ (↑x + 1) / 65536 ≤ Ei (T (x / 512))
  · grw [Ei, ← f.2.2.2.2.2.1 _ (by omega)]
    --> ⊢ (↑x + 1) / 65536 ≤ (↑(x / 512) + 1) / 128
    linear_combination k 512 (by decide) / 65536
  --> h✝ : ¬x < 2097152  ⊢ (↑x + 1) / 65536 ≤ Ei (lgm (x / 32) 0 0 0 0 0 0 0 0 0 0 + 227131)
  · grw [Ei_add, ← lgm_le f, Nat.cast_ofNat, ← f.2.2.2.2.2.2.2.1.2.1.2.1]
    --> ⊢ (↑x + 1) / 65536 ≤ (↑(x / 32) + 1) / 65536 * 32
    linear_combination k 32 (by decide) / 65536

theorem lg_le (f : Facts) (t : ℕ) : D t ≤ Ei (lg t 0 0 0 0 0 0 0 0 0 0) := by
  simp only [lg, zero_eq, D]
  --> ⊢ ↑(t % 4503599627370496) * 2048 ^ (t / 4503599627370496) / 65536 ≤ Ei (lgm (t % 4503599627370496) 0 0 0 0 0 0 0 0 0 0 + t / 4503599627370496 * 499688)
  generalize t % _ = x, t / _ = k
  --> x k : ℕ  ⊢ ↑x * 2048 ^ k / 65536 ≤ Ei (lgm x 0 0 0 0 0 0 0 0 0 0 + k * 499688)
  grw [Ei_add, ← lgm_le f, Nat.cast_mul, mul_div_assoc (k : ℝ), exp_nat_mul, Nat.cast_ofNat, ← f.2.2.2.2.2.2.2.1.2.1.2.2.1,
    div_mul_eq_mul_div, ← zero_le_one (α := ℝ), add_zero]

theorem le_total_ (f : Facts) (a b : ℕ) : 1 + D a + D b ≤ Ei (total a b 0 0 0 0 0 0 0 0 0 0) := by
  simp only [total, zero_eq]
  --> ⊢ 1 + D a + D b ≤ Ei (if a + b < 4503599627370496 then lgm (a + b + 65536) 0 0 0 0 0 0 0 0 0 0 else max (max (lg a 0 0 0 0 0 0 0 0 0 0) (lg b 0 0 0 0 0 0 0 0 0 0)) 67108864 + 72000)
  split
  --> h✝ : a + b < 4503599627370496  ⊢ 1 + D a + D b ≤ Ei (lgm (a + b + 65536) 0 0 0 0 0 0 0 0 0 0)
  · grw [← lgm_le f, D_small (by omega), D_small (by omega)]
    --> ⊢ 1 + ↑a / 65536 + ↑b / 65536 ≤ (↑(a + b + 65536) + 1) / 65536
    push_cast
    --> ⊢ 1 + ↑a / 65536 + ↑b / 65536 ≤ (↑a + ↑b + 65536 + 1) / 65536
    linarith
  --> h✝ : ¬a + b < 4503599627370496
  --> ⊢ 1 + D a + D b ≤ Ei (max (max (lg a 0 0 0 0 0 0 0 0 0 0) (lg b 0 0 0 0 0 0 0 0 0 0)) 67108864 + 72000)
  grw [lg_le f, lg_le f]
  --> ⊢ 1 + Ei (lg a 0 0 0 0 0 0 0 0 0 0) + Ei (lg b 0 0 0 0 0 0 0 0 0 0) ≤ …
  generalize lg a .. = a, lg b .. = b
  --> h✝ : ¬a✝ + b✝ < 4503599627370496  ⊢ 1 + Ei a + Ei b ≤ Ei (max (max a b) 67108864 + 72000)
  generalize e : max _ 67108864 = m
  --> m : ℕ;  e : max (max a b) 67108864 = m  ⊢ 1 + Ei a + Ei b ≤ Ei (m + 72000)
  have := Ei_pos m
  --> this : 0 < Ei m
  grw [Ei_add, Nat.cast_ofNat, ← f.2.2.2.2.2.2.2.1.2.1.1]
  --> ⊢ 1 + Ei a + Ei b ≤ Ei m * 3
  linarith [@Ei_mono a m (by omega), @Ei_mono b m (by omega), @Ei_mono 67108864 m (by omega), show Ei 67108864 = 1 by norm_num [Ei]]

theorem gains_le (f : Facts) {X : Arm} {t : ℕ} (i : ℕ) (h : scale X (60 * i) ≤ Ei t) :
    scale X (60 * (i + 1)) ≤ Ei (gains (wd X.v i) t 0 0 0 0 0 0 0 0 0 0) := by
  have s : Rep X.v (wd X.v i) _ _ := .enc _ _
  --> s : Rep X.v (wd X.v i) (60 * i + 60) 60
  simp only [mul_add_one 60]
  --> ⊢ scale X (60 * i + 60) ≤ Ei (gains (wd X.v i) t 0 0 0 0 0 0 0 0 0 0)
  generalize 60 * i = p, wd X.v i = v at *
  --> p v : ℕ;  h : scale X p ≤ Ei t;  s : Rep X.v v (p + 60) 60
  --> ⊢ scale X (p + 60) ≤ Ei (gains v t 0 0 0 0 0 0 0 0 0 0)
  generalize e : gains .. = u
  --> u : ℕ;  e : gains v t 0 0 0 0 0 0 0 0 0 0 = u  ⊢ scale X (p + 60) ≤ Ei u
  obtain ⟨g, hg⟩ : ∃ g : ℕ → ℕ, ∀ j, T (v / j % 4096 + 4096) % 4294967296 = g j := ⟨_, fun _ => rfl⟩
  simp only [gains, zero_eq, get_eq, hg] at e
  --> e : t + (g 1 + g 4096 + g 16777216 + g 68719476736 + g 281474976710656) - 3500000 + 1 = u
  have k (j q) (e : p + 60 - j = p + q + 12 ∧ 12 + j ≤ 60 := by omega) :
      scale X (p + (q + 12)) ≤ scale X (p + q) * exp ((↑(T (v / 2 ^ j % 4096 + 4096) % 4294967296) - 700000) / 65536) :=
    (grow_le f (p := p + q) (k := 12) (.inr ⟨e.1 ▸ (s.div j e.2).mod le_rfl, rfl⟩)).trans
      (mul_le_mul_of_nonneg_left (f.2.2.2.2.1.1 _ (Nat.mod_lt _ (by simp))).2.2 (scale_pos f ..).le)
  simp only [hg] at k
  --> k : ∀ (j q : ℕ), … → scale X (p + (q + 12)) ≤ scale X (p + q) * rexp ((↑(g (2 ^ j)) - 700000) / 65536)
  grw [k 0 48, k 12 36, k 24 24, k 36 12, k 48 0, add_zero, h]
  --> ⊢ Ei t * rexp ((↑(g (2 ^ 48)) - 700000) / 65536) * rexp ((↑(g (2 ^ 36)) - 700000) / 65536) * rexp ((↑(g (2 ^ 24)) - 700000) / 65536) * rexp ((↑(g (2 ^ 12)) - 700000) / 65536) * rexp ((↑(g (2 ^ 0)) - 700000) / 65536) ≤ Ei u
  clear * - e
  replace e := Nat.le_add_of_sub_le (le_of_add_le_left e.le)
  --> e : t + (g 1 + g 4096 + g 16777216 + g 68719476736 + g 281474976710656) ≤ u + 3500000
  simp only [Ei, ← exp_add, exp_le_exp, Nat.reducePow]
  --> ⊢ ↑t / 65536 - 1024 + (↑(g 281474976710656) - 700000) / 65536 + (↑(g 68719476736) - 700000) / 65536 + (↑(g 16777216) - 700000) / 65536 + (↑(g 4096) - 700000) / 65536 + (↑(g 1) - 700000) / 65536 ≤ ↑u / 65536 - 1024
  rify at e
  --> e : ↑t + (↑(g 1) + ↑(g 4096) + ↑(g 16777216) + ↑(g 68719476736) + ↑(g 281474976710656)) ≤ ↑u + 3500000
  linarith

theorem Sees.word (X : Arm) (i : ℕ) : Sees X (wd X.v i) (wd (X.m 0) i) (wd (X.m 1) i) (60 * (i + 1)) 58 :=
  .all X (wd · i) fun _ => (Rep.enc _ 60).le (by decide)

theorem steps_le (lw t C L : ℕ) :
    E lw * Ei t ≤ exp (C / 1099511627776 - 2048) * exp (↑(L + 1) / 1099511627776) ^ ((lw + t * 16777216 + L - C) / (L + 1)) := by
  have := Nat.lt_mul_div_succ (lw + t * 16777216 + L - C) L.add_one_pos
  --> this : lw + t * 16777216 + L - C < (L + 1) * ((lw + t * 16777216 + L - C) / (L + 1) + 1)
  generalize _ / (L + 1) = k at *
  --> k : ℕ;  this : lw + t * 16777216 + L - C < (L + 1) * (k + 1)
  --> ⊢ E lw * Ei t ≤ rexp (↑C / 1099511627776 - 2048) * rexp (↑(L + 1) / 1099511627776) ^ k
  replace : lw + t * 16777216 ≤ C + (L + 1) * k := by rw [mul_add_one (L + 1)] at this; /-> this : lw + t * 16777216 + L - C < (L + 1) * k + (L + 1) -/ omega
  rw [E, Ei, ← exp_nat_mul, ← exp_add, ← exp_add, exp_le_exp]
  --> ⊢ ↑lw / 1099511627776 - 1024 + (↑t / 65536 - 1024) ≤ ↑C / 1099511627776 - 2048 + ↑k * (↑(L + 1) / 1099511627776)
  rify at this ⊢
  --> this : ↑lw + ↑t * 16777216 ≤ ↑C + (↑L + 1) * ↑k
  --> ⊢ ↑lw / 1099511627776 - 1024 + (↑t / 65536 - 1024) ≤ ↑C / 1099511627776 - 2048 + ↑k * ((↑L + 1) / 1099511627776)
  linarith

section
variable {ν : (W → W → ℝ) → ℝ} (M : Mean (exp (-(LL / 1099511627776))) ν) (f : Facts) {X Y : Arm} {r : ℝ} {p t u v a b : ℕ}
include M f

theorem Tail.six {q k : ℕ} (j : ℕ) (s : Sees X v a b q k) (h : Tail ν X r (p + 6) t) (e : q - j = p + 6 ∧ 10 + j ≤ k := by omega) :
    Tail ν X r p (six (v / 2 ^ j) (a / 2 ^ j) (b / 2 ^ j) t 0 0 0 0 0 0 0 0 0 0) := by
  replace s := s.map (· / 2 ^ j) (·.div j e.2)
  --> s : Sees X (v / 2 ^ j) (a / 2 ^ j) (b / 2 ^ j) (q - j) 10
  generalize v / _ = v, a / _ = a, b / _ = b at s ⊢
  --> s : Sees X v a b (q - j) 10  ⊢ Tail ν X r p (Numerics.six v a b t 0 0 0 0 0 0 0 0 0 0)
  simpa only [Numerics.six, zero_eq, get_eq, ← link_eq, Nat.reducePow] using
    ((Tail.pair M f (p := p + 2 + 2) 0 h s).pair M f 2 s).pair M f 4 s

theorem Tail.word (i d : ℕ) (s : Sees X v a b (60 * (i + 1)) 58) (h : Tail ν X r (60 * (i + 1) + 60) t) : Tail ν X r (60 * (i + 1))
    (let g v f := 1152921504606846976 * (v % 16) + wd f (i + 1) % 1152921504606846976
    if i + 1 < d then Numerics.exact (g v X.v) (g a (X.m 0)) (g b (X.m 1)) t 0 0 0 0 0 0 0 0 0 0 else fast (wd X.v (i + 1)) t 0 0 0 0 0 0 0 0 0 0) := by
  extract_lets g
  --> g : ℕ → (ℕ → Bool) → ℕ  ⊢ Tail ν X r (60 * (i + 1)) (if i + 1 < d then … else …)
  split
  --> h✝ : i + 1 < d
  --> ⊢ Tail ν X r (60 * (i + 1)) (exact (g v X.v) (g a (X.m 0)) (g b (X.m 1)) t 0 0 0 0 0 0 0 0 0 0)
  · have k {v f} (h : Rep f v (60 * (i + 1)) 58) : Rep f (g v f) _ _ := (Rep.enc (60 * (i + 1)) 60).append (l := 4) (h.mod (by decide))
    --> k : ∀ {v : ℕ} {f : ℕ → Bool}, Rep f v (60 * (i + 1)) 58 → Rep f (g v f) (60 * (i + 1) + 60) (60 + 4)
    replace s : Sees .. := ⟨k s.1, k s.2.1, k s.2.2⟩
    generalize 60 * (i + 1) = p at *
    --> p : ℕ;  h : Tail ν X r (p + 60) t
    --> k : ∀ {v : ℕ} {f : ℕ → Bool}, Rep f v p 58 → Rep f (g v f) (p + 60) (60 + 4)
    --> s : Sees X (g v X.v) (g a (X.m 0)) (g b (X.m 1)) (p + 60) (60 + 4)
    --> ⊢ Tail ν X r p (exact (g v X.v) (g a (X.m 0)) (g b (X.m 1)) t 0 0 0 0 0 0 0 0 0 0)
    have : Tail ν X r p _ := Tail.six M f 54 s <| Tail.six M f 48 s <| Tail.six M f 42 s <| Tail.six M f 36 s <| Tail.six M f 30 s <| Tail.six M f 24 s <| Tail.six M f 18 s <| Tail.six M f 12 s <| Tail.six M f 6 s <| Tail.six M f 0 s <| h
    simpa only [Numerics.exact, zero_eq, Nat.reducePow] using this
  --> h✝ : ¬i + 1 < d  ⊢ Tail ν X r (60 * (i + 1)) (fast (wd X.v (i + 1)) t 0 0 0 0 0 0 0 0 0 0)
  have s : Rep X.v (wd X.v (i + 1)) _ _ := .enc _ _
  --> s : Rep X.v (wd X.v (i + 1)) (60 * (i + 1) + 60) 60
  generalize 60 * (i + 1) = p at *
  --> p : ℕ;  s✝ : Sees X v a b p 58;  h : Tail ν X r (p + 60) t;  s : Rep X.v (wd X.v (i + 1)) (p + 60) 60
  --> ⊢ Tail ν X r p (fast (wd X.v (i + 1)) t 0 0 0 0 0 0 0 0 0 0)
  simpa only [← link_eq, Nat.reducePow, fast, zero_eq, get_eq] using
    ((((Tail.crude M f (p := p + 12 + 12 + 12 + 12) 0 h s).crude M f 12 s).crude M f 24 s).crude M f 36 s).crude M f 48 s

def Far (ν : (W → W → ℝ) → ℝ) (X : Arm) (r : ℝ) (p u c : ℕ) : Prop := c ≤ u ∧ r ≤ arm ν X p + scale X p * 128 * exp ((u - c) / 65536)

theorem Far.step {c c' : ℕ} (q i j : ℕ) (h : Far ν X r p u c) (e : p = q + 12 ∧ 60 * i + 60 - j = p ∧ 12 + j ≤ 60 ∧ 700000 + c = c' := by decide) :
    Far ν X r q (max (u + T (wd X.v i / 2 ^ j % 4096 + 25600) % 4294967296) c') c' := by
  obtain ⟨rfl, e, k, c'⟩ := e
  --> h : Far ν X r (q + 12) u c;  e : 60 * i + 60 - j = q + 12;  k : 12 + j ≤ 60;  c' : 700000 + c = c'✝
  --> ⊢ Far ν X r q (max (u + T (wd X.v i / 2 ^ j % 4096 + 25600) % 4294967296) c'✝) c'✝
  have s : Rep X.v (wd X.v i / 2 ^ j % 2 ^ 12) (q + 12) 12 := e ▸ ((Rep.enc (60 * i) 60).div j k).mod le_rfl
  have x := f.2.2.2.2.2.2.2.2.2.1.2.2.1 (wd X.v i / 2 ^ j % 4096) (Nat.mod_lt _ (by simp))
  --> x : grow 0 12 (wd X.v i / 2 ^ j % 4096) 0 0 + max (mass 0 12 (wd X.v i / 2 ^ j % 4096) 0 0) 0 / 128 ≤ rexp ((↑(T (wd X.v i / 2 ^ j % 4096 + 25600) % 4294967296) - 700000) / 65536)
  simp only [Nat.reducePow] at s
  --> s : Rep X.v (wd X.v i / 2 ^ j % 4096) (q + 12) 12
  generalize _ % 4096 = v at *
  --> v : ℕ;  s : Rep X.v v (q + 12) 12
  --> x : grow 0 12 v 0 0 + max (mass 0 12 v 0 0) 0 / 128 ≤ rexp ((↑(T (v + 25600) % 4294967296) - 700000) / 65536)
  --> ⊢ Far ν X r q (max (u + T (v + 25600) % 4294967296) c'✝) c'✝
  generalize T _ % _ = g at *
  --> g : ℕ;  x : grow 0 12 v 0 0 + max (mass 0 12 v 0 0) 0 / 128 ≤ rexp ((↑g - 700000) / 65536)
  --> ⊢ Far ν X r q (max (u + g) c'✝) c'✝
  refine ⟨le_max_right .., ?_⟩
  --> ⊢ r ≤ arm ν X q + scale X q * 128 * rexp ((↑(max (u + g) c'✝) - ↑c'✝) / 65536)
  have p := scale_pos f X q
  --> p : 0 < scale X q
  have a := mass_le M f (a := 0) (b := 0) (.inr ⟨s, rfl⟩) (by simp)
  --> a : arm ν X (q + 12) - arm ν X q ≤ scale X q * mass 0 12 v 0 0
  have b := grow_le f (a := 0) (b := 0) (.inr ⟨s, rfl⟩)
  --> b : scale X (q + 12) ≤ scale X q * grow 0 12 v 0 0
  have o : 1 ≤ exp ((u - c) / 65536) := one_le_exp (div_nonneg (by simpa using h.1) (by simp))
  grw [← le_max_left, ← c', show (↑(u + g) - ↑(700000 + c) : ℝ) = u - c + (g - 700000) by push_cast; ring, add_div, exp_add, ← x]
  --> ⊢ r ≤ arm ν X q + scale X q * 128 * (rexp ((↑u - ↑c) / 65536) * (grow 0 12 v 0 0 + max (mass 0 12 v 0 0) 0 / 128))
  generalize mass .. = m at *
  --> m : ℝ;  x : grow 0 12 v 0 0 + max m 0 / 128 ≤ rexp ((↑g - 700000) / 65536)
  --> a : arm ν X (q + 12) - arm ν X q ≤ scale X q * m
  --> ⊢ r ≤ arm ν X q + scale X q * 128 * (rexp ((↑u - ↑c) / 65536) * (grow 0 12 v 0 0 + max m 0 / 128))
  linear_combination h.2 + a + 128 * exp ((u - c) / 65536) * b + scale X q * (le_max_left m 0 + max m 0 * o)

theorem Tail.distant (h : Tail ν X r 300 0) : Tail ν X r 120 (distant (wd X.v 2) (wd X.v 3) (wd X.v 4) 0 0 0 0 0 0 0 0 0 0 0 0 0 0 0 0 0 0 0 0) := by
  have k : Far ν X r 300 0 0 := ⟨le_rfl, h.trans (by simp [D, (scale_pos f ..).le])⟩
  replace k : Far ν X r _ _ 700000 := k.step M f 288 4 0; replace k : Far ν X r _ _ 1400000 := k.step M f 276 4 12; replace k : Far ν X r _ _ 2100000 := k.step M f 264 4 24; replace k : Far ν X r _ _ 2800000 := k.step M f 252 4 36; replace k : Far ν X r _ _ 3500000 := k.step M f 240 4 48; replace k : Far ν X r _ _ 4200000 := k.step M f 228 3 0; replace k : Far ν X r _ _ 4900000 := k.step M f 216 3 12; replace k : Far ν X r _ _ 5600000 := k.step M f 204 3 24; replace k : Far ν X r _ _ 6300000 := k.step M f 192 3 36; replace k : Far ν X r _ _ 7000000 := k.step M f 180 3 48; replace k : Far ν X r _ _ 7700000 := k.step M f 168 2 0; replace k : Far ν X r _ _ 8400000 := k.step M f 156 2 12; replace k : Far ν X r _ _ 9100000 := k.step M f 144 2 24; replace k : Far ν X r _ _ 9800000 := k.step M f 132 2 36; replace k : Far ν X r _ _ 10500000 := k.step M f 120 2 48; simp only [Nat.reducePow] at k
  replace h := h.word M f 3 0 (.word X 3); replace h := h.word M f 2 0 (.word X 2); replace h := h.word M f 1 0 (.word X 1); simp only [Nat.reduceAdd, Nat.not_lt_zero, if_false, Nat.reduceMul] at h
  --> h : Tail ν X r 120 (fast (wd X.v 2) (fast (wd X.v 3) (fast (wd X.v 4) 0 0 0 0 0 0 0 0 0 0 0) 0 0 0 0 0 0 0 0 0 0) 0 0 0 0 0 0 0 0 0 0)
  simp only [Numerics.distant, zero_eq, get_eq]
  generalize max (_ : ℕ) (10500000 : ℕ) = u at k ⊢
  --> u : ℕ;  k : Far ν X r 120 u 10500000
  --> ⊢ Tail ν X r 120 (if (u - 10500000) / 16384 < 64 then T ((u - 10500000) / 16384 + 29696) else fast (wd X.v 2) (fast (wd X.v 3) (fast (wd X.v 4) 0 0 0 0 0 0 0 0 0 0 0) 0 0 0 0 0 0 0 0 0 0) 0 0 0 0 0 0 0 0 0 0)
  generalize (10500000 : ℕ) = c at k ⊢
  --> c : ℕ;  k : Far ν X r 120 u c
  --> ⊢ Tail ν X r 120 (if (u - c) / 16384 < 64 then T ((u - c) / 16384 + 29696) else …)
  split
  swap
  --> h✝ : ¬(u - c) / 16384 < 64  ⊢ Tail ν X r 120 (fast (wd X.v 2) … 0 0 0 0 0 0 0 0 0 0)
  · exact h
  --> h✝ : (u - c) / 16384 < 64  ⊢ Tail ν X r 120 (T ((u - c) / 16384 + 29696))
  obtain ⟨a, b⟩ := f.2.2.2.2.2.2.2.2.2.1.2.2.2 _ ‹_›
  --> a : T ((u - c) / 16384 + 29696) < 4503599627370496
  --> b : 8388608 * rexp ((↑((u - c) / 16384) + 1) / 4) ≤ ↑(T ((u - c) / 16384 + 29696))
  have := scale_pos f X 120
  --> this : 0 < scale X 120
  have l : (u : ℝ) ≤ c + 16384 * (↑((u - c) / 16384) + 1) := mod_cast Nat.sub_le_iff_le_add'.1 (Nat.lt_mul_div_succ _ (by decide)).le
  grw [Tail, D_small a, ← b, k.2, l]
  --> ⊢ arm ν X 120 + scale X 120 * 128 * rexp ((↑c + 16384 * (↑((u - c) / 16384) + 1) - ↑c) / 65536) ≤ arm ν X 120 + scale X 120 * (8388608 * rexp ((↑((u - c) / 16384) + 1) / 4) / 65536)
  ring_nf
  --> ⊢ arm ν X 120 + scale X 120 * rexp (1 / 4 + ↑((u - c) / 16384) * (1 / 4)) * 128 ≤ arm ν X 120 + scale X 120 * rexp (1 / 4 + ↑((u - c) / 16384) * (1 / 4)) * 128
  rfl

def head (v a b t : ℕ) : ℕ := six (960 + v / 18014398509481984 % 64) (960 + a / 18014398509481984 % 64) (960 + b / 18014398509481984 % 64) t 0 0 0 0 0 0 0 0 0 0

theorem Tail.rest (d : ℕ) (h : Tail ν X r 300 t) (s : Sees X v a b 60 58) :
    r ≤ 1 + D (head (wd X.v 0) (wd (X.m 0) 0) (wd (X.m 1) 0) (rest d t v (wd X.v 1) (wd X.v 2) (wd X.v 3) (wd X.v 4) a (wd (X.m 0) 1) (wd (X.m 0) 2) (wd (X.m 0) 3) (wd (X.m 0) 4) b (wd (X.m 1) 1) (wd (X.m 1) 2) (wd (X.m 1) 3) (wd (X.m 1) 4) 0 0 0 0 0 0 0 0 0 0)) := by
  generalize e : Numerics.rest .. = u
  --> u : ℕ
  --> e : Numerics.rest d t v (wd X.v 1) (wd X.v 2) (wd X.v 3) (wd X.v 4) a (wd (X.m 0) 1) (wd (X.m 0) 2) (wd (X.m 0) 3) (wd (X.m 0) 4) b (wd (X.m 1) 1) (wd (X.m 1) 2) (wd (X.m 1) 3) (wd (X.m 1) 4) 0 0 0 0 0 0 0 0 0 0 = u
  --> ⊢ r ≤ 1 + D (head (wd X.v 0) (wd (X.m 0) 0) (wd (X.m 1) 0) u)
  suffices Tail ν X r 0 _ by
    --> this : Tail ν X r 0 ?m.126
    rwa [Tail, arm, show gain 0 0 X .nil = w4 from gain_zero .., M.one, show scale X 0 = 1 by simp [scale, count, Arm.word, price],
      one_mul] at this
  --> ⊢ Tail ν X r 0 (head (wd X.v 0) (wd (X.m 0) 0) (wd (X.m 1) 0) u)
  suffices h : Tail ν X r (0 + 6) u by
    --> h : Tail ν X r (0 + 6) u
    have := h.six M f 0 (.all X (960 + wd · 0 / 2 ^ 54 % 64) fun _ => ((Rep.enc 0 60).div (l := 6) 54 le_rfl).append .zero)
    --> this : Tail ν X r 0 (Numerics.six ((960 + wd X.v 0 / 2 ^ 54 % 64) / 2 ^ 0) ((960 + wd (X.m 0) 0 / 2 ^ 54 % 64) / 2 ^ 0) ((960 + wd (X.m 1) 0 / 2 ^ 54 % 64) / 2 ^ 0) u 0 0 0 0 0 0 0 0 0 0)
    simp only [Nat.reducePow, Nat.div_one] at this
    --> this : Tail ν X r 0 (Numerics.six (960 + wd X.v 0 / 18014398509481984 % 64) (960 + wd (X.m 0) 0 / 18014398509481984 % 64) (960 + wd (X.m 1) 0 / 18014398509481984 % 64) u 0 0 0 0 0 0 0 0 0 0)
    exact this
  simp only [← e, Numerics.rest, zero_eq]
  clear e
  generalize e : ite (d / 2 + t = 0) (_ : ℕ) _ = x
  --> x : ℕ
  --> e : (if d / 2 + t = 0 then Numerics.distant (wd X.v 2) (wd X.v 3) (wd X.v 4) 0 0 0 0 0 0 0 0 0 0 0 0 0 0 0 0 0 0 0 0 else outer d t v (wd X.v 1) (wd X.v 2) (wd X.v 3) (wd X.v 4) a (wd (X.m 0) 1) (wd (X.m 0) 2) (wd (X.m 0) 3) (wd (X.m 0) 4) b (wd (X.m 1) 1) (wd (X.m 1) 2) (wd (X.m 1) 3) (wd (X.m 1) 4) 0 0 0 0 0 0 0 0 0 0) = x
  --> ⊢ (long)
  replace h : Tail ν X r 120 x := by
    subst e
    --> ⊢ Tail ν X r 120 (if d / 2 + t = 0 then Numerics.distant (wd X.v 2) (wd X.v 3) (wd X.v 4) 0 0 0 0 0 0 0 0 0 0 0 0 0 0 0 0 0 0 0 0 else outer d t v (wd X.v 1) (wd X.v 2) (wd X.v 3) (wd X.v 4) a (wd (X.m 0) 1) (wd (X.m 0) 2) (wd (X.m 0) 3) (wd (X.m 0) 4) b (wd (X.m 1) 1) (wd (X.m 1) 2) (wd (X.m 1) 3) (wd (X.m 1) 4) 0 0 0 0 0 0 0 0 0 0)
    split
    --> h✝ : d / 2 + t = 0
    --> ⊢ Tail ν X r 120 (Numerics.distant (wd X.v 2) (wd X.v 3) (wd X.v 4) 0 0 0 0 0 0 0 0 0 0 0 0 0 0 0 0 0 0 0 0)
    · exact Tail.distant M f (Nat.eq_zero_of_add_eq_zero_left ‹_› ▸ h)
    --> h✝ : ¬d / 2 + t = 0
    --> ⊢ Tail ν X r 120 (outer d t v (wd X.v 1) (wd X.v 2) (wd X.v 3) (wd X.v 4) a (wd (X.m 0) 1) (wd (X.m 0) 2) (wd (X.m 0) 3) (wd (X.m 0) 4) b (wd (X.m 1) 1) (wd (X.m 1) 2) (wd (X.m 1) 3) (wd (X.m 1) 4) 0 0 0 0 0 0 0 0 0 0)
    replace h := h.word M f 3 d (.word X 3); replace h := h.word M f 2 d (.word X 2); replace h := h.word M f 1 d (.word X 1); simpa only [outer, zero_eq, Nat.reduceAdd] using h
  replace h := h.word M f 0 d s
  --> h : Tail ν X r (60 * (0 + 1)) (have g := fun v f => 1152921504606846976 * (v % 16) + wd f (0 + 1) % 1152921504606846976; if 0 + 1 < d then exact (g v X.v) (g a (X.m 0)) (g b (X.m 1)) x 0 0 0 0 0 0 0 0 0 0 else fast (wd X.v (0 + 1)) x 0 0 0 0 0 0 0 0 0 0)
  --> ⊢ (long)
  clear e
  simp only [Nat.reduceAdd] at h
  --> h : Tail ν X r (60 * 1) (if 1 < d then exact (1152921504606846976 * (v % 16) + wd X.v 1 % 1152921504606846976) (1152921504606846976 * (a % 16) + wd (X.m 0) 1 % 1152921504606846976) (1152921504606846976 * (b % 16) + wd (X.m 1) 1 % 1152921504606846976) x 0 0 0 0 0 0 0 0 0 0 else fast (wd X.v 1) x 0 0 0 0 0 0 0 0 0 0)
  --> ⊢ (long)
  generalize ite (1 < d) (_ : ℕ) _ = t at *
  --> h : Tail ν X r (60 * 1) t
  --> ⊢ Tail ν X r (0 + 6) (if 0 < d then most v a b t 0 0 0 0 0 0 0 0 0 0 else near v a b t 0 0 0 0 0 0 0 0 0 0)
  split
  --> h✝ : 0 < d  ⊢ Tail ν X r (0 + 6) (most v a b t 0 0 0 0 0 0 0 0 0 0)
  · have : Tail ν X r (0 + 6) _ := Tail.six M f 48 s <| Tail.six M f 42 s <| Tail.six M f 36 s <| Tail.six M f 30 s <| Tail.six M f 24 s <| Tail.six M f 18 s <| Tail.six M f 12 s <| Tail.six M f 6 s <| Tail.six M f 0 s <| h
    simpa only [most, zero_eq, Nat.reducePow] using this
  --> h✝ : ¬0 < d  ⊢ Tail ν X r (0 + 6) (near v a b t 0 0 0 0 0 0 0 0 0 0)
  have : Tail ν X r (0 + 6) _ := Tail.six M f 48 s <| .six M f 42 s <| .six M f 36 s <|
    ((Tail.crude M f (p := 24 + 12 + 12) 0 h s.1).crude M f 12 s.1).crude M f 24 s.1
  --> this : Tail ν X r (0 + 6) (Numerics.six (v / 2 ^ 48) (a / 2 ^ 48) (b / 2 ^ 48) (Numerics.six (v / 2 ^ 42) (a / 2 ^ 42) (b / 2 ^ 42) (Numerics.six (v / 2 ^ 36) (a / 2 ^ 36) (b / 2 ^ 36) (A.link (A.link (A.link t (v / 2 ^ 0 % 4096 + 8192)) (v / 2 ^ 12 % 4096 + 8192)) (v / 2 ^ 24 % 4096 + 8192)) 0 0 0 0 0 0 0 0 0 0) 0 0 0 0 0 0 0 0 0 0) 0 0 0 0 0 0 0 0 0 0)
  simpa only [near, zero_eq, get_eq, ← link_eq, Nat.reducePow] using this

theorem Tail.whole (d : ℕ) (h : Tail ν X r 300 t) : r ≤ 1 + D (whole d t (wd X.v 0) (wd X.v 1) (wd X.v 2) (wd X.v 3) (wd X.v 4) (wd (X.m 0) 0) (wd (X.m 0) 1) (wd (X.m 0) 2) (wd (X.m 0) 3) (wd (X.m 0) 4) (wd (X.m 1) 0) (wd (X.m 1) 1) (wd (X.m 1) 2) (wd (X.m 1) 3) (wd (X.m 1) 4) 0 0 0 0 0 0 0 0 0 0) := by
  simpa only [Numerics.whole, head, zero_eq] using h.rest M f d (.word X 0)

omit M f in
theorem Tail.zero (ν : (W → W → ℝ) → ℝ) (X : Arm) : Tail ν X (arm ν X 300) 300 0 := by
  simp [Tail, D]

omit f in
theorem total_le (a : arm ν X 300 ≤ 1 + D t) (b : arm ν Y 300 ≤ 1 + D u) : ν (gain 300 300 X Y) ≤ 1 + D t + D u := by
  have c := M.submod (Nat.zero_le 300) 300 X Y
  --> c : ν (gain 300 300 X Y) - ν (gain 0 300 X Y) ≤ ν (gain 300 0 X Arm.nil) - ν (gain 0 0 X Arm.nil)
  have d := M.submod (Nat.zero_le 300) 0 Y X
  --> d : ν (gain 300 0 Y X) - ν (gain 0 0 Y X) ≤ ν (gain 300 0 Y Arm.nil) - ν (gain 0 0 Y Arm.nil)
  have e (X Y) : ν (gain 0 0 X Y) = 1 := (congrArg ν (gain_zero ..)).trans M.one
  simp only [e, arm, M.flip 0 300] at a b c d
  --> a : ν (gain 300 0 X Arm.nil) ≤ 1 + D t;  b : ν (gain 300 0 Y Arm.nil) ≤ 1 + D u
  --> c : ν (gain 300 300 X Y) - ν (gain 300 0 Y X) ≤ ν (gain 300 0 X Arm.nil) - 1
  --> d : ν (gain 300 0 Y X) - 1 ≤ ν (gain 300 0 Y Arm.nil) - 1
  linarith

omit M in
theorem leak_le (lw : ℕ) (h : scale Y 300 ≤ Ei t) : E lw * (scale Y 300 * 0.75 * FMAX / 1048576) ≤
    ↑(2 ^ ((lw + t * 16777216 + 762123384784 - LEAK) / 762123384785) : ℕ) / 1099511627776 * spare := by
  have := E_pos lw
  --> this : 0 < E lw
  obtain ⟨a, b, -⟩ := f.2.2.2.2.2.2.2.2.2.1
  --> a : rexp (762123384785 / 1099511627776) ≤ 2
  --> b : rexp (↑LEAK / 1099511627776 - 2048) * 0.75 * ↑FMAX * 1048576 ≤ spare
  have s := steps_le lw t LEAK 762123384784
  --> s : E lw * Ei t ≤ rexp (↑LEAK / 1099511627776 - 2048) * rexp (↑(762123384784 + 1) / 1099511627776) ^ ((lw + t * 16777216 + 762123384784 - LEAK) / (762123384784 + 1))
  simp only [Nat.reduceAdd, Nat.cast_ofNat, Nat.cast_pow] at s ⊢
  --> s : E lw * Ei t ≤ rexp (↑LEAK / 1099511627776 - 2048) * rexp (762123384785 / 1099511627776) ^ (… / 762123384785)
  --> ⊢ … ≤ 2 ^ … / 1099511627776 * spare
  grw [a] at s
  --> s : E lw * Ei t ≤ rexp (↑LEAK / 1099511627776 - 2048) * 2 ^ …
  grw [h, ← b]
  --> ⊢ E lw * (Ei t * 0.75 * ↑FMAX / 1048576) ≤ … * (rexp (↑LEAK / 1099511627776 - 2048) * 0.75 * ↑FMAX * 1048576)
  linear_combination (0.75 * FMAX / 1048576 : ℝ) * s

omit M in
theorem roughly_le {lw : ℕ} : roughly lw (wd Y.v 0) (wd Y.v 1) (wd Y.v 2) (wd Y.v 3) (wd Y.v 4) 0 0 0 0 0 0 0 0 0 0 ≠ 0 →
    E lw * (scale Y 300 * 0.75 * FMAX / 1048576) ≤ roughly lw (wd Y.v 0) (wd Y.v 1) (wd Y.v 2) (wd Y.v 3) (wd Y.v 4) 0 0 0 0 0 0 0 0 0 0 / 1099511627776 * spare := by
  simp only [roughly, zero_eq]
  split
  --> h✝ : (lw + gains (wd Y.v 4) (gains (wd Y.v 3) (gains (wd Y.v 2) (gains (wd Y.v 1) (gains (wd Y.v 0) 67108864 0 0 0 0 0 0 0 0 0 0) 0 0 0 0 0 0 0 0 0 0) 0 0 0 0 0 0 0 0 0 0) 0 0 0 0 0 0 0 0 0 0) 0 0 0 0 0 0 0 0 0 0 * 16777216 + 762123384784 - LEAK) / 762123384785 < 12
  --> ⊢ (long)
  · exact fun _ => leak_le f lw <| gains_le f 4 <| gains_le f 3 <| gains_le f 2 <| gains_le f 1 <| gains_le f 0 <| by norm_num [scale, count, Arm.word, price, Ei]
  --> h✝ : ¬(lw + gains (wd Y.v 4) (gains (wd Y.v 3) (gains (wd Y.v 2) (gains (wd Y.v 1) (gains (wd Y.v 0) 67108864 0 0 0 0 0 0 0 0 0 0) 0 0 0 0 0 0 0 0 0 0) 0 0 0 0 0 0 0 0 0 0) 0 0 0 0 0 0 0 0 0 0) 0 0 0 0 0 0 0 0 0 0 * 16777216 + 762123384784 - LEAK) / 762123384785 < 12
  --> ⊢ 0 ≠ 0 → E lw * (scale Y 300 * 0.75 * ↑FMAX / 1048576) ≤ ↑0 / 1099511627776 * spare
  · exact (·.irrefl.elim)

theorem drop_le (Y : Arm) (lw : ℕ) :
    E lw * (scale Y 300 * 0.75 * FMAX / 1048576) ≤ drop lw (wd Y.v 0) (wd Y.v 1) (wd Y.v 2) (wd Y.v 3) (wd Y.v 4) (wd (Y.m 0) 0) (wd (Y.m 0) 1) (wd (Y.m 0) 2) (wd (Y.m 0) 3) (wd (Y.m 0) 4) (wd (Y.m 1) 0) (wd (Y.m 1) 1) (wd (Y.m 1) 2) (wd (Y.m 1) 3) (wd (Y.m 1) 4) 0 0 0 0 0 0 0 0 0 0 / 1099511627776 * spare := by
  have h := Tail.whole M f (X := Y) (t := 9008298766368768) 5 le_rfl
  --> h : arm ν Y 300 + scale Y 300 * D 9008298766368768 ≤ 1 + D (whole 5 9008298766368768 (wd Y.v 0) (wd Y.v 1) (wd Y.v 2) (wd Y.v 3) (wd Y.v 4) (wd (Y.m 0) 0) (wd (Y.m 0) 1) (wd (Y.m 0) 2) (wd (Y.m 0) 3) (wd (Y.m 0) 4) (wd (Y.m 1) 0) (wd (Y.m 1) 1) (wd (Y.m 1) 2) (wd (Y.m 1) 3) (wd (Y.m 1) 4) 0 0 0 0 0 0 0 0 0 0)
  simp only [drop, zero_eq]
  --> ⊢ … ≤ ↑(2 ^ ((lw + (lg (whole 5 9008298766368768 (wd Y.v 0) (wd Y.v 1) (wd Y.v 2) (wd Y.v 3) (wd Y.v 4) (wd (Y.m 0) 0) (wd (Y.m 0) 1) (wd (Y.m 0) 2) (wd (Y.m 0) 3) (wd (Y.m 0) 4) (wd (Y.m 1) 0) (wd (Y.m 1) 1) (wd (Y.m 1) 2) (wd (Y.m 1) 3) (wd (Y.m 1) 4) 0 0 0 0 0 0 0 0 0 0) 0 0 0 0 0 0 0 0 0 0 - 2089600) * 16777216 + 762123384784 - LEAK) / 762123384785)) / 1099511627776 * spare
  grw [arm, ← M.one_le, add_le_add_iff_left, lg_le f (whole ..), show D 9008298766368768 = 70368744177664 by norm_num [D]] at h
  --> h : scale Y 300 * 70368744177664 ≤ Ei (lg … 0 0 0 0 0 0 0 0 0 0)
  generalize lg .. = t at *
  --> t : ℕ;  h : scale Y 300 * 70368744177664 ≤ Ei t
  --> ⊢ … ≤ ↑(2 ^ ((lw + (t - 2089600) * 16777216 + 762123384784 - LEAK) / 762123384785)) / 1099511627776 * spare
  have := scale_pos f Y 300
  --> this : 0 < scale Y 300
  grw [← f.2.2.2.2.2.2.2.1.2.1.2.2.2, Ei_mono (le_tsub_add (a := 2089600)), Ei_add, Nat.cast_ofNat] at h
  --> h : scale Y 300 * rexp (2089600 / 65536) ≤ Ei (t - 2089600) * rexp (2089600 / 65536)
  exact leak_le f lw (le_of_mul_le_mul_right h (exp_pos _))

end
end A

end
end

section -- U.Glue



noncomputable section
namespace A
open Real Chance
open Numerics hiding upd

theorem spare_le (f : Facts) (j : ℕ) : spare * 2 ^ j ≤ funds j - cap j := by
  suffices cap j ≤ need j by rw [funds]; /-> this : cap j ≤ need j  ⊢ spare * 2 ^ j ≤ spare * 2 ^ j + need j - cap j -/ linarith
  refine Finset.sum_le_sum fun i h => ?_
  --> i : ℕ;  h : i ∈ Finset.range 3  ⊢ coeff i * ratio i ^ j ≤ coeff i * ratio i ^ j / (2 - ratio i)
  obtain ⟨a, b⟩ := f.2.2.2.2.2.2.2.2.1.1 i (Finset.mem_range.1 h)
  --> a : 1.01 ≤ ratio i;  b : ratio i < 2
  exact le_div_self (by unfold coeff; positivity) (by linarith) (by linarith)

def ladder (f : Facts) : Ladder where
  C := cap
  K := funds
  zero := by simp [funds, spare]
  succ j := by
    --> ⊢ funds (j + 1) = 2 * funds j - cap j
    suffices need (j + 1) = 2 * need j - cap j by simp only [funds, this]; /-> this : need (j + 1) = 2 * need j - cap j  ⊢ spare * 2 ^ (j + 1) + (2 * need j - cap j) = 2 * (spare * 2 ^ j + need j) - cap j -/ ring
    simp only [need, cap, Finset.mul_sum, ← Finset.sum_sub_distrib]
    --> ⊢ ∑ i ∈ Finset.range 3, coeff i * ratio i ^ (j + 1) / (2 - ratio i) = ∑ x ∈ Finset.range 3, (2 * (coeff x * ratio x ^ j / (2 - ratio x)) - coeff x * ratio x ^ j)
    refine Finset.sum_congr rfl fun i h => ?_
    --> i : ℕ;  h : i ∈ Finset.range 3
    --> ⊢ … = 2 * (coeff i * ratio i ^ j / (2 - ratio i)) - coeff i * ratio i ^ j
    have := sub_pos.2 (f.2.2.2.2.2.2.2.2.1.1 i (Finset.mem_range.1 h)).2
    --> this : 0 < 2 - ratio i
    field
  pos j := by unfold cap coeff ratio; /-> ⊢ 0 ≤ ∑ i ∈ Finset.range 3, ↑(settings (16 + i)) / 1099511627776 * (1 + ↑(settings (19 + i)) / 1099511627776) ^ j -/ positivity
  mono i j h := Finset.sum_le_sum fun _ _ => by unfold coeff ratio; gcongr; /-> ⊢ 1 ≤ 1 + ↑(settings (19 + x✝¹)) / 1099511627776 -/ exact le_add_of_nonneg_right (by positivity)
  lt j := sub_pos.1 ((mul_pos f.2.2.2.2.2.2.2.1.2.2 (by simp)).trans_le (spare_le f j))

theorem rung_le (f : Facts) (k : ℕ) : coeff 0 * 1.003914 ^ k ≤ cap (rung k) := by
  obtain ⟨a, -, -, b⟩ := f.2.2.2.2.2.2.2.2.1
  --> a : ∀ i < 3, 1.01 ≤ ratio i ∧ ratio i < 2;  b : ∀ k < 8192, coeff 0 * 1.003914 ^ k ≤ cap (rungs k)
  rw [rung]
  --> ⊢ coeff 0 * 1.003914 ^ k ≤ cap (if k ≠ 0 ∧ k < 8192 then rungs k else k)
  split
  --> h✝ : k ≠ 0 ∧ k < 8192  ⊢ coeff 0 * 1.003914 ^ k ≤ cap (rungs k)
  · exact b k (by omega)
  --> h✝ : ¬(k ≠ 0 ∧ k < 8192)  ⊢ coeff 0 * 1.003914 ^ k ≤ cap k
  refine le_trans ?_ (Finset.single_le_sum (a := 0) (fun _ _ => by unfold coeff ratio; positivity) (by simp))
  --> ⊢ coeff 0 * 1.003914 ^ k ≤ coeff 0 * ratio 0 ^ k
  unfold coeff
  --> ⊢ ↑(settings (16 + 0)) / 1099511627776 * 1.003914 ^ k ≤ ↑(settings (16 + 0)) / 1099511627776 * ratio 0 ^ k
  gcongr
  --> ⊢ 1.003914 ≤ ratio 0
  linarith [a 0 (by simp)]

theorem le_kidLevel (l : Fin 3 → ℕ) (c : Fin 3) : rung (l c) ≤ kidLevel (summary (l 0) (l 1) (l 2) 0 0 0 0 0 0 0 0 0 0) c := by
  simp only [summary]
  --> ⊢ rung (l c) ≤ kidLevel (if l 0 + l 1 + l 2 = 0 then 0 else encode (max (max (rung (l 0)) (rung (l 1))) (rung (l 2))) (rung (l 0)) (rung (l 1)) (rung (l 2))) c
  split
  --> h✝ : l 0 + l 1 + l 2 = 0  ⊢ rung (l c) ≤ kidLevel 0 c
  · simp [show l c = 0 by fin_cases c <;> simp <;> omega, rung]
  --> h✝ : ¬l 0 + l 1 + l 2 = 0
  --> ⊢ rung (l c) ≤ kidLevel (encode … (rung (l 0)) (rung (l 1)) (rung (l 2))) c
  have k : ∀ m, ∀ a ≤ 63, ∀ b ≤ 63, ∀ c ≤ 63, let n := 262144 * m + 4096 * c + 64 * b + a
      n / 262144 = m ∧ n % 64 = a ∧ n / 64 % 64 = b ∧ n / 4096 % 64 = c := by intros; /-> m✝ a✝³ : ℕ;  a✝² : a✝³ ≤ 63;  b✝ : ℕ;  a✝¹ : b✝ ≤ 63;  c✝ : ℕ;  a✝ : c✝ ≤ 63;  n✝ : ℕ  ⊢ n✝ / 262144 = m✝ ∧ n✝ % 64 = a✝³ ∧ n✝ / 64 % 64 = b✝ ∧ n✝ / 4096 % 64 = c✝ -/ omega
  simp only [kidLevel_def, encode, apply_ite (· % 64), k, min_le_right]
  --> ⊢ rung (l c) ≤ max (max (rung (l 0)) (rung (l 1))) (rung (l 2)) - if ↑c = 0 then min (max (max (rung (l 0)) (rung (l 1))) (rung (l 2)) - rung (l 0)) 63 else if ↑c = 1 then min (max (max (rung (l 0)) (rung (l 1))) (rung (l 2)) - rung (l 1)) 63 else min (max (max (rung (l 0)) (rung (l 1))) (rung (l 2)) - rung (l 2)) 63
  clear * -
  fin_cases c <;> exact (Nat.sub_sub_self (by simp)).ge.trans (Nat.sub_le_sub_left (min_le_left ..) _)

def Good (ν : (W → W → ℝ) → ℝ) (q b lw : ℕ) (X Y : Arm) : Prop :=
  ∀ c, E (kidWeight q lw X c) * ν (gain 300 300 (X.upd 300 c) (Y.push c (X.carry 300 c 0))) ≤ cap (kidLevel b c)

theorem flo_mul {a b x : ℝ} (k : ℕ) (ha : 0 ≤ a) (hb : 0 ≤ b) (h : x * a ≤ b) : flo (k * x - π) 46 * a ≤ k * b := by
  obtain e | e := flo_le _ flo.eq_1 (k * x - π) 46
  --> e : flo (↑k * x - π) 46 = 0
  · rw [e, Nat.cast_zero, zero_mul]
    --> ⊢ 0 ≤ ↑k * b
    positivity
  --> e : ↑(flo (↑k * x - π) 46) ≤ ↑k * x - π
  · grw [e, ← pi_nonneg, ← h, sub_zero, mul_assoc]

section
variable {ν : (W → W → ℝ) → ℝ} (M : Mean (exp (-(LL / 1099511627776))) ν) (f : Facts)
include M f

theorem good (dx dy q lw : ℕ) (X Y : Arm) : Good ν q (lev dx dy q lw X Y) lw X Y := by
  simp only [lev_def, levels, zero_eq]
  generalize e : rest dy 0 .. = t
  --> t : ℕ  ⊢ (long)
  refine fun c => le_trans ?_ <| (rung_le f _).trans <| (ladder f).mono <|
    le_kidLevel (fun c => level dx c (pr q c) lw t (X.kw 300 c 0) (X.kw 300 c 1) (X.kw 300 c 2) (X.kw 300 c 3) (X.kw 300 c 4) (wd (X.m 0) 0) (wd (X.m 0) 1) (wd (X.m 0) 2) (wd (X.m 0) 3) (wd (X.m 0) 4) (wd (X.m 1) 0) (wd (X.m 1) 1) (wd (X.m 1) 2) (wd (X.m 1) 3) (wd (X.m 1) 4) (wd Y.v 0) (wd (Y.m 0) 0) (wd (Y.m 1) 0) 0 0 0 0 0 0 0 0 0 0) c
  --> c : Fin 3  ⊢ (long)
  have := total_le M ((Tail.zero ν (X.upd 300 c)).whole M f dx) ((Tail.zero ν (Y.push c (X.carry 300 c 0))).rest M f dy
    (show Sees _ (wd Y.v 0 / 2) (wd (Y.m 0) 0 / 2) (wd (Y.m 1) 0 / 2) _ _ by simp only [Sees, v_push, Arm.m_push, Rep.push, and_self]))
  simp (disch := decide) only [Arm.m_upd, Arm.m_push, v_push, wd_v, wd_a, wd_b, wd_pos, Nat.reduceSub, e, head] at this
  simp only [level, zero_eq, Arm.kw_div, Arm.kw_mod]
  have p := E_pos (kidWeight q lw X c)
  --> p : 0 < E (kidWeight q lw X c)  ⊢ (long)
  obtain ⟨-, a, b, -⟩ := f.2.2.2.2.2.2.2.2.1
  --> a : rexp (4294967296 / 1099511627776) ≤ 1.003914;  b : rexp (↑CALM / 1099511627776 - 2048) ≤ coeff 0
  --> ⊢ (long)
  have := (exp_pos _).le.trans b
  --> this : 0 ≤ coeff 0  ⊢ (long)
  grw [‹ν _ ≤ _›, le_total_ f, steps_le _ _ CALM 4294967295, b, ← a]
  simp only [Nat.reduceAdd, Nat.cast_ofNat, kidWeight_def, le_rfl]

theorem le_kids (j q lw : ℕ) (X Y : Arm) : E lw * ν (gain 300 300 X Y) ≤ leak (lw - j * 762123384785) Y / 1099511627776 * (funds j - cap j) +
    ∑ c : Fin 3, pr q c / 131072 * (E (kidWeight q lw X c) * ν (gain 300 300 (X.upd 300 c) (Y.push c (X.carry 300 c 0)))) := by
  have p := E_pos lw
  --> p : 0 < E lw
  have a := (M.submod (Nat.le_succ 299) 300 Y X).trans (site_crude M f ..)
  --> a : ν (gain (Nat.succ 299) 300 Y X) - ν (gain 299 300 Y X) ≤ scale Y (299 + 1) * ↑(Y.v 299).toNat * 0.75 * ↑FMAX / 1048576
  rw [M.flip, M.flip _ _ Y, sub_le_iff_le_add] at a
  --> a : ν (gain 300 (Nat.succ 299) X Y) ≤ … + ν (gain 300 299 X Y)
  grw [a, M.kids 300 299, mul_add, Finset.mul_sum]
  --> ⊢ E lw * (scale Y (299 + 1) * ↑(Y.v 299).toNat * 0.75 * ↑FMAX / 1048576) + ∑ i, E lw * (rexp (-(↑LL / 1099511627776)) * 4 ^ (X.carry 300 i 0).toNat * ν (gain 300 (299 + 1) (X.upd 300 i) (Y.push i (X.carry 300 i 0)))) ≤ …
  refine add_le_add ?_ (Finset.sum_le_sum fun c _ => ?_)
  --> ⊢ E lw * (scale Y (299 + 1) * ↑(Y.v 299).toNat * 0.75 * ↑FMAX / 1048576) ≤ ↑(leak (lw - j * 762123384785) Y) / 1099511627776 * (funds j - cap j)
  · have := f.2.2.2.2.2.2.2.1.2.2
    --> this : 0 < spare
    have := scale_pos f Y 300
    --> this : 0 < scale Y 300
    have := E_pos (lw - j * 762123384785)
    --> this : 0 < E (lw - j * 762123384785)
    grw [← spare_le f, ← mul_assoc _ spare, E_mono (le_tsub_add (a := j * 762123384785)), E_add, Nat.cast_mul, mul_div_assoc (j : ℝ), exp_nat_mul,
      Nat.cast_ofNat, f.2.2.2.2.2.2.2.2.2.1.1, mul_right_comm, mul_le_mul_iff_left₀ (by simp)]
    --> ⊢ E (lw - j * 762123384785) * … ≤ … * spare
    simp only [leak_def]
    rw [show wd Y.v 4 % 2 = (Y.v 299).toNat from enc_last ..]
    cases Y.v 299
    · simp
      --> ⊢ 0 ≤ spare
      positivity
    simp only [Bool.toNat_true, one_ne_zero, if_false, Nat.cast_one, mul_one]
    split
    --> h✝ : roughly (lw - j * 762123384785) (wd Y.v 0) (wd Y.v 1) (wd Y.v 2) (wd Y.v 3) (wd Y.v 4) 0 0 0 0 0 0 0 0 0 0 = 0
    --> ⊢ E (lw - j * 762123384785) * (scale Y (299 + 1) * 0.75 * ↑FMAX / 1048576) ≤ ↑(drop (lw - j * 762123384785) (wd Y.v 0) (wd Y.v 1) (wd Y.v 2) (wd Y.v 3) (wd Y.v 4) (wd (Y.m 0) 0) (wd (Y.m 0) 1) (wd (Y.m 0) 2) (wd (Y.m 0) 3) (wd (Y.m 0) 4) (wd (Y.m 1) 0) (wd (Y.m 1) 1) (wd (Y.m 1) 2) (wd (Y.m 1) 3) (wd (Y.m 1) 4) 0 0 0 0 0 0 0 0 0 0) / 1099511627776 * spare
    exacts [drop_le M f .., roughly_le f ‹_›]
  --> c : Fin 3;  x✝ : c ∈ Finset.univ
  --> ⊢ E lw * (rexp (-(↑LL / 1099511627776)) * 4 ^ (X.carry 300 c 0).toNat * ν (gain 300 (299 + 1) (X.upd 300 c) (Y.push c (X.carry 300 c 0)))) ≤ …
  · have := M.one_le 300 300 (X.upd 300 c) (Y.push c (X.carry 300 c 0))
    --> this : 1 ≤ ν (gain 300 300 (X.upd 300 c) (Y.push c (X.carry 300 c 0)))
    have r := pr_range q c
    --> r : 0 < pr q ↑c ∧ pr q ↑c < 131072
    have r1 := r.1
    --> r1 : 0 < pr q ↑c
    grw [kidWeight_def, ← E_sub, E_add, E_add, ← (f.2.2.2.2.2.2.1 _ r.2).resolve_left r.1.ne', Nat.cast_mul, mul_div_assoc, exp_nat_mul,
      Nat.cast_ofNat, ← f.2.2.2.2.2.2.2.1.1]
    --> ⊢ … ≤ ↑(pr q ↑c) / 131072 * (E lw * (131072 / ↑(pr q ↑c)) * 4 ^ (X.carry 300 c 0).toNat * rexp (-(↑LL / 1099511627776)) * …)
    exact le_of_eq (by field_simp)

theorem pay_le (acc lw goal : ℕ) (X Y : Arm) :
    pay acc lw goal (wd X.v 0) (wd X.v 1) (wd X.v 2) (wd X.v 3) (wd X.v 4) (wd (X.m 0) 0) (wd (X.m 0) 1) (wd (X.m 0) 2) (wd (X.m 0) 3) (wd (X.m 0) 4) (wd (X.m 1) 0) (wd (X.m 1) 1) (wd (X.m 1) 2) (wd (X.m 1) 3) (wd (X.m 1) 4) (wd Y.v 0) (wd Y.v 1) (wd Y.v 2) (wd Y.v 3) (wd Y.v 4) (wd (Y.m 0) 0) (wd (Y.m 0) 1) (wd (Y.m 0) 2) (wd (Y.m 0) 3) (wd (Y.m 0) 4) (wd (Y.m 1) 0) (wd (Y.m 1) 1) (wd (Y.m 1) 2) (wd (Y.m 1) 3) (wd (Y.m 1) 4) 0 0 0 0 0 0 0 0 0 0 0 0 0 0 0 0 0 0 0 0 * (1 - min ((if goal = 2 then 0 else E goal) * ν (gain 300 300 X Y)) ((ladder f).C 0)) ≤
      acc * (1 - min (E lw * ν (gain 300 300 X Y)) ((ladder f).C 0)) := by
  simp only [pay, zero_eq]
  exact flo_mul _ (Ladder.value_pos ..).le (Ladder.value_pos ..).le <| (ladder f).trade (M.one_le ..) <|
    total_le M ((Tail.zero ν X).whole M f 5) ((Tail.zero ν Y).whole M f 5)

theorem plays (n j q' b' aux lw : ℕ) (X Y : Arm) (memo : ∀ b, b' = b + 1 → Good ν q' b lw X Y) :
    (ladder f).Val (n + 1) j (runU n · · j · q' b' aux lw X Y) (E lw * ν (gain 300 300 X Y)) := by
  induction n using Nat.strong_induction_on generalizing j q' b' aux lw X Y with | _ n ih
  --> ih : ∀ m < n, ∀ (j q' b' aux lw : ℕ) (X Y : Arm), (∀ (b : ℕ), b' = b + 1 → Good ν q' b lw X Y) → (ladder f).Val (m + 1) j (fun x1 x2 x3 => runU m x1 x2 j x3 q' b' aux lw X Y) (E lw * ν (gain 300 300 X Y))
  obtain ⟨q, b, goal, a, h, e⟩ := run_eq n j q' b' aux lw X Y
  --> q b goal : ℕ;  a : Fin 3 → ℕ;  h : q' = q ∧ b' = b + 1 ∨ ∃ dx dy, lev dx dy q lw X Y = b
  replace h : Good ν q b lw X Y := h.elim (fun h => h.1 ▸ memo _ h.2) fun ⟨_, _, h⟩ => h ▸ good M f _ _ _ _ _ _
  simp only [e _ _ _ _ rfl]
  clear e memo
  by_cases k : n = 0 ∨ goal = 1
  --> k : n = 0 ∨ goal = 1  ⊢ (long)
  · simp only [if_pos k]
    --> ⊢ (ladder f).Val (n + 1) j (fun x1 x2 x3 => quit x3 j 0 0 0 0 0 0 0 0 0 0 0 0 0 0 0 0 0 0 0 0) (E lw * ν (gain 300 300 X Y))
    exact .quit fun acc => (mul_one _).ge.trans (flo_mul acc zero_le_one (Ladder.keep_pos ..).le (mul_one _).le)
  --> k : ¬(n = 0 ∨ goal = 1)  ⊢ (long)
  simp only [if_neg k]
  obtain ⟨n, rfl⟩ : ∃ m, n = m + 1 := ⟨n - 1, by omega⟩
  specialize ih n n.lt_succ_self
  --> ih : ∀ (j q' b' aux lw : ℕ) (X Y : Arm), … → (ladder f).Val (n + 1) j (fun x1 x2 x3 => runU n x1 x2 j x3 q' b' aux lw X Y) (E lw * ν (gain 300 300 X Y))
  --> ⊢ (long)
  by_cases k : goal ≠ 0 ∧ j = 0
  --> k : goal ≠ 0 ∧ j = 0  ⊢ (long)
  · simp only [if_pos k]
    obtain rfl := k.2
    --> k : goal ≠ 0 ∧ 0 = 0  ⊢ (long)
    refine .of_main (mul_nonneg (E_pos _).le (zero_le_one.trans (M.one_le ..))) fun acc => ?_
    --> acc : ℕ  ⊢ (long)
    have := pay_le M f acc lw goal X Y
    by_cases k : goal = 2
    --> k : goal = 2  ⊢ (long)
    · simp only [if_pos k, zero_mul, min_eq_left (Ladder.pos ..), sub_zero, mul_one] at this ⊢
      exact (Ok.const ..).mono this
    --> k : ¬goal = 2  ⊢ (long)
    · simp only [if_neg k] at this ⊢
      exact ((ih _ _ 0 _ _ _ _ nofun).main _).succ.mono this
  --> k : ¬(goal ≠ 0 ∧ j = 0)  ⊢ (long)
  simp only [if_neg k]
  by_cases k : j < b / 262144
  --> k : j < b / 262144  ⊢ (long)
  · simp only [if_pos k]
    --> ⊢ (ladder f).Val (n + 1 + 1) j (fun x1 x2 x3 => runU (n + 1 - 1) x1 x2 (j + 1) (runU (n + 1 - 1) (part x1 (n + 1)) (j + 1) (j + 1) x3 q (b + 1) aux lw X Y) q (b + 1) aux lw X Y) (E lw * ν (gain 300 300 X Y))
    exact (ih _ _ _ _ _ _ _ fun _ e => Nat.succ.inj e ▸ h).split
  --> k : ¬j < b / 262144  ⊢ (long)
  simp only [if_neg k]
  have l (c) : kidLevel b c ≤ j := kidLevel_def b c ▸ tsub_le_self.trans (not_lt.1 k)
  have kids (c : Fin 3) := ih (kidLevel b c) 0 0 (a c) (kidWeight q lw X c) (if a c % 2 = 0 then X.upd 300 c else Y.push c (X.carry 300 c 0))
    (if a c % 2 = 0 then Y.push c (X.carry 300 c 0) else X.upd 300 c) nofun
  have sw (p : Prop) [Decidable p] (X Y) : ν (gain 300 300 (if p then X else Y) (if p then Y else X)) = ν (gain 300 300 X Y) := by
    split
    --> h✝ : p  ⊢ ν (gain 300 300 X Y) = ν (gain 300 300 X Y)
    exacts [rfl, M.flip ..]
  simp only [sw] at kids
  --> kids : ∀ (c : Fin 3), (ladder f).Val (n + 1) (kidLevel b c) (fun x1 x2 x3 => runU n x1 x2 (kidLevel b c) x3 0 0 (a c) (kidWeight q lw X c) (if a c % 2 = 0 then X.upd 300 c else Y.push c (X.carry 300 c 0)) (if a c % 2 = 0 then Y.push c (X.carry 300 c 0) else X.upd 300 c)) (E (kidWeight q lw X c) * ν (gain 300 300 (X.upd 300 c) (Y.push c (X.carry 300 c 0))))
  --> ⊢ (long)
  exact Ladder.Val.step (fun c => (kids c).dead (h c) (l c)) (fun c => (h c).trans ((ladder f).mono (l c))) (le_kids M f ..)

end

theorem upper_main (f : Facts) : value ≤ 2 * (LL / 1099511627776) - log 9 := by
  refine not_lt.1 fun h => f.2.2.2.2.2.2.2.2.2.2.2.1.not_ge ?_
  --> h : 2 * (↑LL / 1099511627776) - log 9 < value  ⊢ law.real {d | Passes d} ≤ 1 / 10 ^ 9
  obtain ⟨ν, M⟩ := exists_mean h f.1.1
  --> ν : (W → W → ℝ) → ℝ;  M : Mean (rexp (-(↑LL / 1099511627776))) ν
  have := (plays M f fuel 0 0 0 aux0 lw0 .nil .nil nofun).main 1099511627776
  --> this : Ok (fuel + 1) (fun x => ↑(runU fuel x 0 0 1099511627776 0 0 aux0 lw0 Arm.nil Arm.nil)) (↑1099511627776 * (1 - min (E lw0 * ν (gain 300 300 Arm.nil Arm.nil)) ((ladder f).C 0)))
  simp only [(congrArg ν (gain_nil ..)).trans M.one, mul_one, runU, Arm.v_nil, Arm.a_nil, Arm.b_nil, Nat.cast_ofNat] at this
  --> this : Ok (fuel + 1) (fun x => ↑(run fuel x 0 0 1099511627776 0 0 aux0 lw0 … (38 numbers) )) (1099511627776 * (1 - min (E lw0) ((ladder f).C 0)))
  simp only [Passes, and_true]
  --> ⊢ law.real {d | 1000000000 ≤ play 1000 runs d 1} ≤ 1 / 10 ^ 9
  exact ville (h := episode) this (mul_pos (by norm_num) (Ladder.value_pos ..)) _ play.eq_1 ..

end A

end
end
theorem main : Facts → Upper (1.017696310663) := fun f => (A.upper_main f).trans f.2.2.2.2.2.2.2.2.2.2.1
```
